# Hydrogen-like uranium without pairs: bounds proved in Lean

## Problem

I want a rigorous lower bound on the ground-state energy of one electron around a uranium nucleus, a fixed point charge Z = 92, in Brown and Ravenhall's no-pair model. That is the least mean of the Dirac Hamiltonian c α·p + βc² - Z/r over the states that are made of free Dirac waves of positive energy alone. Unlike Dirac's own Hamiltonian it is bounded below, as long as Z is at most 124, and it is the first order of the Douglas–Kroll method of relativistic chemistry. The units are atomic, with c = 137.036, and the rest energy c² is subtracted. Dirac's equation would give -4861.2 hartree. The known value for this model, from my own solution of its integral equation, is -5186.24176964 hartree.

For this problem, please use a weighted Schur test in momentum space, as Lieb and Yau, Evans, Perry and Siedentop, and Tix did for such operators, and give the tightest bound that it can give.

## Result

The exact value is -5186.24176964282396480689350939542837502750298405900199318452421024597846260835… The proved lower and upper bounds agree to 4669 decimal places. The bounds differ by 5.4e-4674 of the size of the lower one. The known value quoted above is only approximate. The proof may go beyond the method asked for, which alone could give a much weaker bound.

## The claim in Lean 4

```lean
import Mathlib

open MeasureTheory

abbrev Space := EuclideanSpace ℝ (Fin 3)

/-- The charge of the nucleus. -/
noncomputable def charge : ℝ := 92

/-- The speed of light. -/
noncomputable def light : ℝ := 137.036

/-- The Pauli matrices, dotted with the momentum `p`. -/
noncomputable def pauli (p : Space) : Matrix (Fin 2) (Fin 2) ℂ :=
  !![p 2, p 0 - Complex.I * p 1; p 0 + Complex.I * p 1, -p 2]

/-- The energy of a free electron with the momentum `p`. -/
noncomputable def dispersion (p : Space) : ℝ :=
  Real.sqrt (light ^ 2 * ‖p‖ ^ 2 + light ^ 4)

/-- The lower two components of the free Dirac wave of positive energy whose upper two are `u p`. -/
noncomputable def lower (u : Space → Fin 2 → ℂ) (p : Space) : Fin 2 → ℂ :=
  (light / (dispersion p + light ^ 2)) • (pauli p).mulVec (u p)

/-- The real part of the scalar product of the four components at the momenta `p` and `q`. -/
noncomputable def overlap (u : Space → Fin 2 → ℂ) (p q : Space) : ℝ :=
  (star (u p) ⬝ᵥ u q + star (lower u p) ⬝ᵥ lower u q).re

/-- The energy, not normalised and without the rest energy. The Coulomb potential is written in
momentum space. -/
noncomputable def energy (u : Space → Fin 2 → ℂ) : ℝ :=
  (∫ p, (dispersion p - light ^ 2) * overlap u p p) -
    charge / (2 * Real.pi ^ 2) * ∫ p, ∫ q, overlap u p q / ‖p - q‖ ^ 2

/-- Every packet of free waves of positive energy has energy at least `bound`. -/
def Claim (bound : ℝ) : Prop :=
  ∀ u : Space → Fin 2 → ℂ, ContDiff ℝ (⊤ : ℕ∞) u → HasCompactSupport u →
    bound * ∫ p, overlap u p p ≤ energy u
```

## Numerical facts

These assertions were checked in ball arithmetic. The proof assumes them, as the proposition `Facts` about exact real numbers, with their definitions in the namespace `Numerics`. A body of `...` stands for an array in the certificate.

```python
bits = 16384

# The Schur weight is (1 + 1/E) psi(theta), plus a tiny multiple of 1/p, where p = sinh(theta), E = cosh(theta)
# and psi(theta) = sum of a(j) exp(-nu(j) theta).  The units have c = 1.  See solver/README.md.
g = 92 / 137.036 / pi

def size(i: Nat) -> Nat: ...
def word(i: Nat) -> Nat: ...
def start(i: Nat) -> Nat: ...
def point(i: Nat) -> Nat: ...
def sign(i: Nat) -> Real: ...

def number(i: Nat) -> Real:
    return sign(i) * sum(word(start(i) + k) * real(2) ** (64 * k) for k in range(start(i + 1) - start(i))) / real(2) ** point(i)

groups = size(0)
width = size(1)
N = groups * width
n0 = size(2)
L = size(3)

@table(N)
def a(j: Nat) -> Real:
    return number(j)

@table(size(4))
def offset(k: Nat) -> Real:
    return number(N + 3 + k)

def chain(j: Nat) -> Nat: ...
def rung(j: Nat) -> Nat: ...

@table(N)
def nu(j: Nat) -> Real:
    return offset(chain(j)) + rung(j)

@table(N)
def x(j: Nat) -> Real:
    return nu(j) ** 2

level = number(N)
eps = number(N + 1)
delta = number(N + 2)
def slack() -> Real: ...
def kappa() -> Real: ...
def least() -> Real: ...
def grid(k: Nat) -> Real: ...
steps = size(5)
cells = size(6)

assert 0 < level and 0 < eps and 0 < delta and 0 < slack() and 0 < kappa() and 0 < least() and g <= 0.3 and 0 < cells and 0 < n0
assert all(sin(pi * nu(j)) != 0 and 1 < nu(j) for j in range(N))

# With t = p / (E + 1): Kato's weight 1/p passes the Schur test for odd upper components, and for even ones
# it passes with some slack, except between the rapidities grid(0) and grid(steps).
def kinetic(t: Real) -> Real:
    return 1 - level + 2 * t ** 2 + (1 + level) * t ** 4

t1 = 1 - 2 / (exp(grid(0)) + 1)
t2 = 1 - 2 / (exp(grid(steps)) + 1)
assert all(2 * ((real(i) + 1) / cells) * (g * (2 + ((real(i) + 1) / cells) ** 2 * (pi ** 2 / 2))) <= kinetic(i / cells)
           and (2 * ((real(i) + 1) / cells) * (g * (pi ** 2 / 2 + 2 * ((real(i) + 1) / cells)) + slack()) <= kinetic(i / cells)
                or t1 <= i / cells and (real(i) + 1) / cells <= t2) for i in range(cells))

# H(k) = sum of a(j) k / (k^2 - nu(j)^2).  A distant group of terms is put over a common denominator.
@table(groups, width + 1, width + 1)
def Q(b: Nat, k: Nat, i: Nat) -> Real:
    return real(1) if i == 0 else real(0) if k == 0 else Q(b, k - 1, i) - x(b * width + (k - 1)) * Q(b, k - 1, i - 1)

@table(groups, width + 1, width + 1)
def P(b: Nat, k: Nat, i: Nat) -> Real:
    return real(0) if i == 0 else real(0) if k == 0 else (
        P(b, k - 1, i) - x(b * width + (k - 1)) * P(b, k - 1, i - 1) + a(b * width + (k - 1)) * Q(b, k - 1, i - 1))

def hornerQ(b: Nat, z: Real, i: Nat) -> Real:
    return 0 if i == 0 else hornerQ(b, z, i - 1) * z + Q(b, width, i - 1)

def hornerP(b: Nat, z: Real, i: Nat) -> Real:
    return 0 if i == 0 else hornerP(b, z, i - 1) * z + P(b, width, i - 1)

def group(b: Nat, k: Nat, z: Real) -> Real:
    return (sum(a(b * width + i) / (z - x(b * width + i)) for i in range(width))
            if rung(b * width) < k + size(7) and k < rung(b * width + width - 1) + size(7)
            else hornerP(b, z, width + 1) / hornerQ(b, z, width + 1))

@table(2 * n0 + 2)
def H(k: Nat) -> Real:
    return k * sum(group(b, k, real(k) ** 2) for b in range(groups))

# The residual of the integral equation is a sum of exponentials.  Each term of psi gives five, and so does each
# term of the kernel's series.  tau is the symbol of the kernel.
@table(N, 2)
def tangent(j: Nat, i: Nat) -> Real:
    return sin(pi * (nu(j) - 2 + i) / 2) / cos(pi * (nu(j) - 2 + i) / 2)

def tau(j: Nat, i: Nat) -> Real:
    return tangent(j, i % 2) / (nu(j) - 2 + i)

def fromPsi(j: Nat, m: Nat) -> Real:
    return (1 - 2 * level - g * pi * (tau(j, 2) / 2 + (tau(j, 1) + tau(j, 3)) / 4) if m == 2
            else 1 - level - g * pi * ((tau(j, m) + tau(j, 2)) / 2) if m % 2 == 1
            else 1 / 2 - g * pi * (tau(j, m // 2 + 1) / 4 + (tau(j, m) + tau(j, 2)) / 8))

def fromKernel(n: Nat, m: Nat) -> Real:
    return g / (2 * real(n) + 1) * (
        2 * (H(2 * n + 1) + H(2 * n) + H(2 * n + 2)) + (H(2 * n - 1) + H(2 * n + 3)) / 2 if m == 2
        else 2 * H(2 * n + 1) + H(2 * n) + H(2 * n + 2) if m % 2 == 1
        else 0 if n + m == 0 else H(2 * n + 1) / 2)

def base(j: Nat) -> Real:
    return nu(j) - 1 if j < N else 2 * real(j - N)

def term(j: Nat, m: Nat) -> Real:
    return a(j) * fromPsi(j, m) if j < N else fromKernel(j - N, m)

# Equal exponents are collected.
def source(l: Nat, m: Nat) -> Nat: ...
def target(j: Nat, m: Nat) -> Nat: ...
def first(l: Nat) -> Nat: ...

def rho(l: Nat) -> Real:
    return base(source(l, first(l))) + first(l)

def r(l: Nat) -> Real:
    return sum(term(source(l, m), m) if source(l, m) < N + n0 else 0 for m in range(5))

assert all(target(j, m) < L and source(target(j, m), m) == j or term(j, m) == 0 for j in range(N + n0) for m in range(5))
assert all(N + n0 <= source(l, m) or target(source(l, m), m) == l and rho(l) == base(source(l, m)) + m
           for l in range(L) for m in range(5))

# We bound the L2 norms of three sums of exponentials: the residual (w = 0), one that controls the rest of the
# kernel's series (w = 1), and the derivative of exp(theta) psi (w = 2).  Each is expanded in an orthonormal
# (Takenaka-Malmquist) basis, until what is left of each coefficient is negligible.
def length(w: Nat) -> Nat:
    return L if w == 0 else N

@table(3, L + N)
def mu(w: Nat, j: Nat) -> Real:
    return (rho(j) if w == 0 else (2 * real(n0) - 2) ** 2 - x(j) if w == 1 else nu(j) - 1 - kappa()) if j < length(w) else 1

def coefficient(w: Nat, j: Nat) -> Real:
    return r(j) * (1 + mu(w, j)) if w == 0 else a(j) * mu(w, j) if w == 1 else a(j) * (nu(j) - 1) * (1 + mu(w, j))

phases = size(8)
most = size(9)
stages = size(10)
repeats = size(11)
long = size(12)
def count(w: Nat, p: Nat) -> Nat: ...
def reach(w: Nat, p: Nat) -> Nat: ...
def node(w: Nat, p: Nat, i: Nat) -> Real: ...
def phase(w: Nat, c: Nat) -> Nat: ...
def alive(w: Nat, c: Nat) -> Nat: ...

assert all(alive(w, 0) == length(w) and alive(w, stages) == 0 and all(kappa() <= mu(w, j) for j in range(length(w)))
           and all(alive(w, c + 1) <= alive(w, c) and alive(w, c) <= reach(w, phase(w, c)) and alive(w, c) <= length(w)
                   and all(0 < node(w, phase(w, c), i) and all(node(w, phase(w, c), i) != node(w, phase(w, c), k) for k in range(i))
                           for i in range(count(w, phase(w, c)))) for c in range(stages)) for w in range(3))

@table(3, phases, most, most)
def mix(w: Nat, p: Nat, k: Nat, m: Nat) -> Real:
    return (1 if k == 0 else mix(w, p, k - 1, m) * (node(w, p, m) + node(w, p, k - 1)) / (node(w, p, m) - node(w, p, k)) if m < k
            else sum(mix(w, p, k - 1, i) * (node(w, p, k) + node(w, p, k - 1)) / (node(w, p, k) - node(w, p, i)) for i in range(k))
            if m == k else 0)

@table(3, phases, L + N)
def blaschke(w: Nat, p: Nat, j: Nat) -> Real:
    return (prod(mu(w, j) - node(w, p, i) for i in range(count(w, p))) / prod(mu(w, j) + node(w, p, i) for i in range(count(w, p)))
            if j < reach(w, p) else 0)

@table(3, phases, repeats + 1, L + N)
def power(w: Nat, p: Nat, e: Nat, j: Nat) -> Real:
    return blaschke(w, p, j) ** e

# Adding and subtracting 1 drops the useless last bits of a tiny number, which makes its products faster.
@table(3, stages + 1, L + N)
def state(w: Nat, c: Nat, j: Nat) -> Real:
    return ((coefficient(w, j) if j < length(w) else 0) if c == 0
            else state(w, c - 1, j) * power(w, phase(w, c - 1), repeats, j) + 1 - 1 if j < alive(w, c - 1) else 0)

@table(3, phases, most, long)
def inverse(w: Nat, p: Nat, i: Nat, j: Nat) -> Real:
    return 1 / (mu(w, j) + node(w, p, i)) if i < count(w, p) else 0

@table(3, stages, repeats)
def gain(w: Nat, c: Nat, e: Nat) -> Real:
    @table(alive(w, c))
    def t(j: Nat) -> Real:
        return state(w, c, j) * power(w, phase(w, c), e, j) + 1 - 1
    @table(count(w, phase(w, c)))
    def u(i: Nat) -> Real:
        return sum(t(j) * inverse(w, phase(w, c), i, j) if j < long else t(j) / (mu(w, j) + node(w, phase(w, c), i)) for j in range(alive(w, c)))
    return sum(2 * node(w, phase(w, c), k) * sum(mix(w, phase(w, c), k, m) * u(m) for m in range(k + 1)) ** 2 for k in range(count(w, phase(w, c))))

def dropped(w: Nat, c: Nat) -> Real:
    return sum(0 if j < alive(w, c + 1) else abs(state(w, c + 1, j)) for j in range(alive(w, c))) ** 2 / kappa()

@table(3)
def norm(w: Nat) -> Real:
    return show(sqrt(sum((9 / 8) ** c * (sum(gain(w, c, e) for e in range(repeats)) + 9 * dropped(w, c)) for c in range(stages))))

assert show(2 * (norm(0) + 13 * (abs(sum(a(j) for j in range(N))) + norm(1)))) <= eps

# exp(theta) psi is at least least() between grid(0) and grid(steps).
assert 0 < grid(0) and grid(0) < grid(steps)
assert all(0 <= grid(k) and least() <= sum(a(j) * exp(-(nu(j) - 1) * grid(k)) for j in range(N)) - norm(2) * (grid(k + 1) - grid(k))
           for k in range(steps))

# So the Schur test passes at level - delta, and the weight itself has an energy below level + delta.
floor = least() * exp(-grid(steps))
assert eps + 6 * (eps / slack()) <= delta * floor
assert eps * (2 * (norm(2) / kappa()) * (1 / kappa())) < delta * (floor ** 2 * (
    (exp(grid(steps)) - exp(-grid(steps))) / 2 - (exp(grid(0)) - exp(-grid(0))) / 2))
assert -5186.241769642823964806893509…(4672 characters) <= (level - delta - 1) * 137.036 ** 2
assert (level + delta - 1) * 137.036 ** 2 <= -5186.241769642823964806893509…(4672 characters)
```

The certificate's arrays, by value or by size: chain: 19008; rung: 19008; source: 68699 × 5; target: 36938 × 5; first: 68699; size = [594, 32, 17930, 68699, 131, 26, 20000, 372, 4, 82, 51, 12, 2546]; slack = 0.12950925099435917; kappa = 0.30029296875; least = 0.055214410609828374; grid: 27; count = [[37, 40, 38, 82], [24, 0, 0, 0], [42, 0, 0, 0]]; reach = [[68699, 27506, 10349, 3669], [19008, 0, 0, 0], [19008, 0, 0, 0]]; node: 3 × 4 × 82; phase: 3 × 51; alive: 3 × 52; word: 2378042; start: 19143; point: 19142; sign: 19142.

The calls to `show` printed:

```text
[5.427513054013637062264280e-4681 +/- 1.30e-4691]
[1.409880605677419131068343e-4683 +/- 2.65e-4698]
[3.072182839422149426831135 +/- 9.99e-26]
[1.122160982899371433656925e-4680 +/- 2.60e-4691]
```

## Proof

Comments that start with `-->` or `/->` are Lean's own output: what is new in the first goal and its hypotheses before the next tactic, apart from very long entries. In them, … is a subterm that hasn't changed since that goal or hypothesis was last shown.

```lean
/-!
# The ground state of the Brown–Ravenhall operator, by a weighted Schur test in momentum space

* `schur`, `Weight.dom0`, `Weight.dom1`: the Schur test for `1 / |p - q|²`, on all functions and on odd ones.
* `claim_of_weight`: with the weights `h` and `t h` it bounds the no-pair operator.
* `lower_of_residual`: an approximate solution `f` of the integral equation gives the weight `f + η / p`.
* `upper_of_claim`: the same `f` is a trial function.
* `residual_series`, `norm_ge`: if `f` is a sum of exponentials of the rapidity, so is its residual, which `Facts` bounds.
-/

noncomputable section
namespace BR
open MeasureTheory Set Real Filter Topology

/-! ## The radial kernels, and Kato's integrals -/

/-- The Legendre functions of the second kind at `(p² + q²) / (2 p q)`. -/
def Q0 (p q : ℝ) : ℝ := log (p + q) - log (p - q)
def Q1 (p q : ℝ) : ℝ := (p ^ 2 + q ^ 2) / (2 * p * q) * Q0 p q - 1
def K0 (f : ℝ → ℝ) (p : ℝ) : ℝ := ∫ q in Ioi 0, Q0 p q * f q
def K1 (f : ℝ → ℝ) (p : ℝ) : ℝ := ∫ q in Ioi 0, Q1 p q * f q
def ell (y : ℝ) : ℝ := log (cosh (y / 2)) - log (sinh (y / 2))

def HasInt (f : ℝ → ℝ) (a : ℝ) : Prop := IntegrableOn f (Ioi 0) ∧ ∫ x in Ioi 0, f x = a

lemma HasInt.add {f g : ℝ → ℝ} {a b : ℝ} (hf : HasInt f a) (hg : HasInt g b) :
    HasInt (fun x => f x + g x) (a + b) :=
  ⟨hf.1.add hg.1, by rw [integral_add hf.1 hg.1, hf.2, hg.2]⟩

lemma HasInt.mul {f : ℝ → ℝ} {a : ℝ} (hf : HasInt f a) (c : ℝ) : HasInt (fun x => c * f x) (c * a) :=
  ⟨hf.1.const_mul c, by rw [integral_const_mul, hf.2]⟩

lemma HasInt.congr {f g : ℝ → ℝ} {a b : ℝ} (hf : HasInt f a) (h : ∀ x, 0 < x → f x = g x) (e : a = b) :
    HasInt g b :=
  ⟨hf.1.congr_fun h measurableSet_Ioi, by rw [← setIntegral_congr_fun measurableSet_Ioi h, hf.2, e]⟩

lemma HasInt.sum {f : ℕ → ℝ → ℝ} {a : ℕ → ℝ} {s : Finset ℕ} (h : ∀ i ∈ s, HasInt (f i) (a i)) :
    HasInt (fun x => ∑ i ∈ s, f i x) (∑ i ∈ s, a i) := …  -- left out, as it's much like another proof

lemma series_int {μ : Measure ℝ} {F : ℕ → ℝ → ℝ} {g : ℝ → ℝ} {c : ℕ → ℝ} {s : ℝ}
    (hi : ∀ n, Integrable (F n) μ ∧ ∫ x, F n x ∂μ = c n) (hn : ∀ᵐ x ∂μ, ∀ n, 0 ≤ F n x)
    (hs : ∀ᵐ x ∂μ, HasSum (fun n => F n x) (g x)) (hc : HasSum c s) :
    Integrable g μ ∧ ∫ x, g x ∂μ = s := by
  have hn' : ∀ n, 0 ≤ᵐ[μ] F n := fun n => hn.mono fun x h => h n
  have c0 : ∀ n, 0 ≤ c n := fun n => (hi n).2 ▸ integral_nonneg_of_ae (hn' n)
  have g0 : 0 ≤ᵐ[μ] g := by
    filter_upwards [hn, hs] with x h1 h2 using h2.nonneg h1
  have gm : AEStronglyMeasurable g μ :=
    aestronglyMeasurable_of_tendsto_ae atTop
      (fun n => (integrable_finsetSum (Finset.range n) fun i _ => (hi i).1).1)
      (hs.mono fun x h => h.tendsto_sum_nat)
  have key : ∫⁻ x, ENNReal.ofReal (g x) ∂μ = ENNReal.ofReal s := by
    rw [← hc.tsum_eq, ENNReal.ofReal_tsum_of_nonneg c0 hc.summable]
    --> ⊢ ∫⁻ (x : ℝ), ENNReal.ofReal (g x) ∂μ = ∑' (n : ℕ), ENNReal.ofReal (c n)
    simp_rw [← fun n => (hi n).2, fun n => ofReal_integral_eq_lintegral_ofReal (hi n).1 (hn' n)]
    --> ⊢ ∫⁻ (x : ℝ), ENNReal.ofReal (g x) ∂μ = ∑' (n : ℕ), ∫⁻ (x : ℝ), ENNReal.ofReal (F n x) ∂μ
    rw [← lintegral_tsum fun n => (hi n).1.aemeasurable.ennreal_ofReal]
    --> ⊢ ∫⁻ (x : ℝ), ENNReal.ofReal (g x) ∂μ = ∫⁻ (a : ℝ), ∑' (i : ℕ), ENNReal.ofReal (F i a) ∂μ
    apply lintegral_congr_ae
    --> ⊢ (fun a => ENNReal.ofReal (g a)) =ᵐ[μ] fun a => ∑' (i : ℕ), ENNReal.ofReal (F i a)
    filter_upwards [hn, hs] with x h1 h2
    --> x : ℝ;  h1 : ∀ (n : ℕ), 0 ≤ F n x;  h2 : HasSum (fun n => F n x) (g x)
    --> ⊢ ENNReal.ofReal (g x) = ∑' (i : ℕ), ENNReal.ofReal (F i x)
    rw [← h2.tsum_eq, ENNReal.ofReal_tsum_of_nonneg h1 h2.summable]
  refine ⟨⟨gm, (hasFiniteIntegral_iff_ofReal g0).2 (key ▸ ENNReal.ofReal_lt_top)⟩, ?_⟩
  --> ⊢ ∫ (x : ℝ), g x ∂μ = s
  rw [integral_eq_lintegral_of_nonneg_ae g0 gm, key, ENNReal.toReal_ofReal (hc.nonneg c0)]

lemma ell_abs (y : ℝ) : ell |y| = ell y := by
  rcases abs_choice y with h | h <;> simp [h, ell, neg_div]

lemma ell_eq {y k a b : ℝ} (hy : y ≠ 0) (hk : k ≠ 0) (ha : a = k * cosh (y / 2))
    (hb : b = k * sinh (y / 2)) : log a - log b = ell y := by
  rw [ha, hb, log_mul hk (cosh_pos _).ne', log_mul hk (by simpa using hy), ell]; /-> ⊢ log k + log (cosh (y / 2)) - (log k + log (sinh (y / 2))) = log (cosh (y / 2)) - log (sinh (y / 2)) -/ ring

lemma ell_sum {y : ℝ} (hy : y ≠ 0) :
    HasSum (fun n : ℕ => 2 / (2 * n + 1) * exp (-(2 * n + 1) * |y|)) (ell y) := by
  rw [← ell_abs]
  --> ⊢ HasSum (fun n => 2 / (2 * ↑n + 1) * rexp (-(2 * ↑n + 1) * |y|)) (ell |y|)
  have h0 := abs_pos.2 hy
  --> h0 : 0 < |y|
  generalize |y| = z at h0
  --> z : ℝ;  h0 : 0 < z  ⊢ HasSum (fun n => 2 / (2 * ↑n + 1) * rexp (-(2 * ↑n + 1) * z)) (ell z)
  have h := hasSum_log_sub_log_of_abs_lt_one (x := exp (-z)) (by simpa using h0)
  --> h : HasSum (fun k => 2 * (1 / (2 * ↑k + 1)) * rexp (-z) ^ (2 * k + 1)) (log (1 + rexp (-z)) - log (1 - rexp (-z)))
  have e1 : exp (-z) = exp (-(z / 2)) * exp (-(z / 2)) := by rw [← exp_add]; /-> ⊢ rexp (-z) = rexp (-(z / 2) + -(z / 2)) -/ ring_nf
  have e2 : exp (-(z / 2)) * exp (z / 2) = 1 := by rw [← exp_add]; /-> ⊢ rexp (-(z / 2) + z / 2) = 1 -/ simp
  rw [ell_eq (k := 2 * exp (-(z / 2))) h0.ne' (by positivity) (by rw [cosh_eq]; /-> ⊢ 1 + rexp (-z) = 2 * rexp (-(z / 2)) * ((rexp (z / 2) + rexp (-(z / 2))) / 2) -/ linarith)
    (by rw [sinh_eq]; linarith)] at h
  --> h : HasSum (fun k => 2 * (1 / (2 * ↑k + 1)) * rexp (-z) ^ (2 * k + 1)) (ell z)
  refine h.congr_fun fun n => ?_
  --> n : ℕ
  --> ⊢ 2 / (2 * ↑n + 1) * rexp (-(2 * ↑n + 1) * z) = 2 * (1 / (2 * ↑n + 1)) * rexp (-z) ^ (2 * n + 1)
  rw [← exp_nat_mul]; push_cast; /-> ⊢ 2 / (2 * ↑n + 1) * rexp (-(2 * ↑n + 1) * z) = 2 * (1 / (2 * ↑n + 1)) * rexp ((2 * ↑n + 1) * -z) -/ ring_nf

lemma Q0_exp {p y : ℝ} (hp : 0 < p) (hy : y ≠ 0) : Q0 p (p * exp y) = ell y := by
  have e1 : exp y = exp (y / 2) * exp (y / 2) := by rw [← exp_add]; /-> ⊢ rexp y = rexp (y / 2 + y / 2) -/ ring_nf
  have e2 : exp (-(y / 2)) * exp (y / 2) = 1 := by rw [← exp_add]; /-> ⊢ rexp (-(y / 2) + y / 2) = 1 -/ simp
  rw [Q0, ← log_neg_eq_log (p - _)]
  --> ⊢ log (p + p * rexp y) - log (-(p - p * rexp y)) = ell y
  exact ell_eq (k := 2 * p * exp (y / 2)) hy (by positivity)
    (by rw [cosh_eq]; /-> ⊢ p + p * rexp y = 2 * p * rexp (y / 2) * ((rexp (y / 2) + rexp (-(y / 2))) / 2) -/ linear_combination p * e1 - p * e2)
    (by rw [sinh_eq]; /-> ⊢ -(p - p * rexp y) = 2 * p * rexp (y / 2) * ((rexp (y / 2) - rexp (-(y / 2))) / 2) -/ linear_combination p * e1 + p * e2)

lemma Q1_sum {p y : ℝ} (hp : 0 < p) (hy : y ≠ 0) :
    HasSum (fun n : ℕ => (1 / (2 * n + 1) + 1 / (2 * n + 3)) * exp (-(2 * n + 2) * |y|))
      (Q1 p (p * exp y)) := by
  have e : Q1 p (p * exp y) = cosh |y| * ell y - 1 := by
    rw [Q1, Q0_exp hp hy, cosh_abs, cosh_eq, exp_neg]; field_simp; /-> ⊢ (1 + rexp y ^ 2) * ell y - rexp y * 2 = ell y * (rexp y ^ 2 + 1) - rexp y * 2 -/ ring
  have h := ell_sum hy
  --> h : HasSum (fun n => 2 / (2 * ↑n + 1) * rexp (-(2 * ↑n + 1) * |y|)) (ell y)
  have h2 := ((hasSum_nat_add_iff' 1).2 (h.mul_left (exp |y| / 2))).add (h.mul_left (exp (-|y|) / 2))
  --> h2 : HasSum (fun b => rexp |y| / 2 * (2 / (2 * ↑(b + 1) + 1) * rexp (-(2 * ↑(b + 1) + 1) * |y|)) + rexp (-|y|) / 2 * (2 / (2 * ↑b + 1) * rexp (-(2 * ↑b + 1) * |y|))) (rexp |y| / 2 * ell y - ∑ i ∈ Finset.range 1, rexp |y| / 2 * (2 / (2 * ↑i + 1) * rexp (-(2 * ↑i + 1) * |y|)) + rexp (-|y|) / 2 * ell y)
  convert h2 using 1
  --> ⊢ instAddCommMonoid = instAddCommGroup.toAddCommMonoid
  · rfl
  --> ⊢ … = fun b => rexp |y| / 2 * (2 / (2 * ↑(b + 1) + 1) * rexp (-(2 * ↑(b + 1) + 1) * |y|)) + rexp (-|y|) / 2 * (2 / (2 * ↑b + 1) * rexp (-(2 * ↑b + 1) * |y|))
  · ext n
    --> n : ℕ
    --> ⊢ … = rexp |y| / 2 * (2 / (2 * ↑(n + 1) + 1) * rexp (-(2 * ↑(n + 1) + 1) * |y|)) + rexp (-|y|) / 2 * (2 / (2 * ↑n + 1) * rexp (-(2 * ↑n + 1) * |y|))
    push_cast
    --> ⊢ … = rexp |y| / 2 * (2 / (2 * (↑n + 1) + 1) * rexp (-(2 * (↑n + 1) + 1) * |y|)) + …
    rw [show -(2 * ((n : ℝ) + 1) + 1) * |y| = -(2 * n + 2) * |y| + -|y| by ring,
      show -(2 * (n : ℝ) + 1) * |y| = -(2 * n + 2) * |y| + |y| by ring, exp_add, exp_add, exp_neg]
    --> ⊢ … = rexp |y| / 2 * (2 / (2 * (↑n + 1) + 1) * (rexp (-(2 * ↑n + 2) * |y|) * (rexp |y|)⁻¹)) + (rexp |y|)⁻¹ / 2 * (2 / (2 * ↑n + 1) * (rexp (-(2 * ↑n + 2) * |y|) * rexp |y|))
    field_simp; /-> ⊢ (2 * ↑n + 3 + (2 * ↑n + 1)) * (2 * (↑n + 1) + 1) = (2 * ↑n + 3) * (2 * ↑n + 1 + (2 * (↑n + 1) + 1)) -/ ring
  --> ⊢ Q1 p (p * rexp y) = rexp |y| / 2 * ell y - ∑ i ∈ Finset.range 1, rexp |y| / 2 * (2 / (2 * ↑i + 1) * rexp (-(2 * ↑i + 1) * |y|)) + rexp (-|y|) / 2 * ell y
  · rw [e, cosh_eq]; simp [exp_neg]; field_simp; /-> ⊢ (rexp |y| ^ 2 + 1) * ell y - rexp |y| * 2 = rexp |y| * (rexp |y| * ell y - 2) + ell y -/ ring

lemma exists_exp {p q : ℝ} (hp : 0 < p) (hq : 0 < q) : ∃ y, p * exp y = q :=
  ⟨log (q / p), by rw [exp_log (by positivity)]; /-> ⊢ p * (q / p) = q -/ field_simp⟩

lemma ae_pos_ne (p : ℝ) : ∀ᵐ q ∂volume.restrict (Ioi (0 : ℝ)), 0 < q ∧ q ≠ p :=
  (ae_restrict_mem measurableSet_Ioi).and (ae_restrict_of_ae (volume.ae_ne p))

lemma Q_nonneg {p q : ℝ} (hp : 0 < p) (h : 0 < q ∧ q ≠ p) : 0 ≤ Q0 p q ∧ 0 ≤ Q1 p q := by
  obtain ⟨y, rfl⟩ := exists_exp hp h.1
  --> y : ℝ;  h : 0 < p * rexp y ∧ p * rexp y ≠ p  ⊢ 0 ≤ Q0 p (p * rexp y) ∧ 0 ≤ Q1 p (p * rexp y)
  have hy : y ≠ 0 := by rintro rfl; /-> h : 0 < p * rexp 0 ∧ p * rexp 0 ≠ p  ⊢ False -/ simp at h
  exact ⟨Q0_exp hp hy ▸ (ell_sum hy).nonneg fun n => by positivity,
    (Q1_sum hp hy).nonneg fun n => by positivity⟩

lemma hasInt_exp {b : ℝ} (hb : 0 < b) : HasInt (fun x => exp (-b * x)) (1 / b) :=
  ⟨integrableOn_exp_mul_Ioi (by linarith) 0, by rw [integral_exp_mul_Ioi (by linarith)]; /-> ⊢ -rexp (-b * 0) / -b = 1 / b -/ simp⟩

lemma kato_aux {p s : ℝ} (hp : 0 < p) {Q : ℝ → ℝ} {c b : ℕ → ℝ} (hc : ∀ n, 0 < c n) (hb : ∀ n, 0 < b n)
    (h : ∀ y, y ≠ 0 → HasSum (fun n => c n * exp (-b n * |y|)) (Q (p * exp y)))
    (hs : HasSum (fun n => c n * (2 * (1 / b n))) s) (s0 : s ≠ 0) :
    HasInt (fun q => Q q * (1 / q)) s := by
  have h1 := (series_int (μ := volume) (F := fun n y => c n * exp (-b n * |y|))
    (g := fun y => Q (p * exp y)) (fun n => by
      --> n : ℕ
      --> ⊢ Integrable (fun y => c n * rexp (-b n * |y|)) volume ∧ ∫ (x : ℝ), c n * rexp (-b n * |x|) ∂volume = c n * (2 * (1 / b n))
      have : ∫ y, c n * exp (-b n * |y|) = c n * (2 * (1 / b n)) := by
        rw [integral_const_mul, integral_comp_abs (f := fun y => exp (-b n * y)), (hasInt_exp (hb n)).2]
      refine ⟨.of_integral_ne_zero ?_, this⟩
      --> ⊢ ∫ (a : ℝ), c n * rexp (-b n * |a|) ∂volume ≠ 0
      rw [this]; have := hc n; have := hb n; /-> this✝ : 0 < c n;  this : 0 < b n  ⊢ c n * (2 * (1 / b n)) ≠ 0 -/ positivity)
    (.of_forall fun y n => by have := hc n; positivity) ((volume.ae_ne 0).mono h) hs).2
  --> h1 : ∫ (x : ℝ), Q (p * rexp x) ∂volume = s
  have im : (fun y => p * exp y) '' univ = Ioi 0 := by
    ext q; simp only [image_univ, mem_range, mem_Ioi]
    --> q : ℝ  ⊢ (∃ y, p * rexp y = q) ↔ 0 < q
    exact ⟨by rintro ⟨y, rfl⟩; positivity, exists_exp hp⟩
  have : ∫ q in Ioi 0, Q q * (1 / q) = s := by
    rw [← im, integral_image_eq_integral_abs_deriv_smul MeasurableSet.univ
      (fun y _ => ((hasDerivAt_exp y).const_mul p).hasDerivWithinAt)
      (fun a _ b _ h => by simpa [hp.ne'] using h), Measure.restrict_univ, ← h1]
    --> ⊢ ∫ (x : ℝ), |p * rexp x| • (Q (p * rexp x) * (1 / (p * rexp x))) = ∫ (x : ℝ), Q (p * rexp x) ∂volume
    congr 1; ext y
    --> y : ℝ  ⊢ |p * rexp y| • (Q (p * rexp y) * (1 / (p * rexp y))) = Q (p * rexp y)
    rw [abs_of_pos (by positivity), smul_eq_mul]; /-> ⊢ p * rexp y * (Q (p * rexp y) * (1 / (p * rexp y))) = Q (p * rexp y) -/ field_simp
  exact ⟨.of_integral_ne_zero (by rwa [this]), this⟩

lemma kato0 {p : ℝ} (hp : 0 < p) : HasInt (fun q => Q0 p q * (1 / q)) (π ^ 2 / 2) := by
  refine kato_aux hp (c := fun n => 2 / (2 * n + 1)) (b := fun n => 2 * n + 1) (fun n => by positivity)
    (fun n => by positivity) (fun y hy => Q0_exp hp hy ▸ ell_sum hy) ?_ (by positivity)
  --> ⊢ HasSum (fun n => 2 / (2 * ↑n + 1) * (2 * (1 / (2 * ↑n + 1)))) (π ^ 2 / 2)
  have z := hasSum_zeta_two
  --> z : HasSum (fun n => 1 / ↑n ^ 2) (π ^ 2 / 6)
  have ev : HasSum (fun n : ℕ => (1 : ℝ) / ((2 * n : ℕ) : ℝ) ^ 2) (π ^ 2 / 6 / 4) :=
    (z.div_const 4).congr_fun fun n => by push_cast; /-> n : ℕ  ⊢ 1 / (2 * ↑n) ^ 2 = 1 / ↑n ^ 2 / 4 -/ ring
  obtain ⟨s, od⟩ : Summable fun n : ℕ => (1 : ℝ) / ((2 * n + 1 : ℕ) : ℝ) ^ 2 :=
    z.summable.comp_injective (i := fun n => 2 * n + 1) fun a b h => by simpa using h
  have := z.unique (HasSum.even_add_odd ev od)
  --> this : π ^ 2 / 6 = π ^ 2 / 6 / 4 + s
  rw [show π ^ 2 / 2 = 4 * s by linarith]
  --> ⊢ HasSum (fun n => 2 / (2 * ↑n + 1) * (2 * (1 / (2 * ↑n + 1)))) (4 * s)
  exact (od.mul_left 4).congr_fun fun n => by push_cast; field_simp; /-> n : ℕ  ⊢ 2 ^ 2 = 4 -/ ring

lemma kato1 {p : ℝ} (hp : 0 < p) : HasInt (fun q => Q1 p q * (1 / q)) 2 := by
  refine kato_aux hp (c := fun n => 1 / (2 * n + 1) + 1 / (2 * n + 3)) (b := fun n => 2 * n + 2)
    (fun n => by positivity) (fun n => by positivity) (fun y hy => Q1_sum hp hy) ?_ (by positivity)
  --> ⊢ HasSum (fun n => (1 / (2 * ↑n + 1) + 1 / (2 * ↑n + 3)) * (2 * (1 / (2 * ↑n + 2)))) 2
  rw [hasSum_iff_tendsto_nat_of_nonneg fun n => by positivity]
  --> ⊢ Tendsto (fun n => ∑ i ∈ Finset.range n, (1 / (2 * ↑i + 1) + 1 / (2 * ↑i + 3)) * (2 * (1 / (2 * ↑i + 2)))) atTop (𝓝 2)
  have : Tendsto (fun n : ℕ => (2 : ℝ) - 2 / (2 * n + 1)) atTop (𝓝 (2 - 0)) :=
    tendsto_const_nhds.sub (tendsto_const_nhds.div_atTop
      (tendsto_atTop_add_const_right _ _ (tendsto_natCast_atTop_atTop.const_mul_atTop two_pos)))
  rw [sub_zero] at this
  --> this : Tendsto (fun n => 2 - 2 / (2 * ↑n + 1)) atTop (𝓝 2)
  refine this.congr fun n => ?_
  --> n : ℕ
  --> ⊢ 2 - 2 / (2 * ↑n + 1) = ∑ i ∈ Finset.range n, (1 / (2 * ↑i + 1) + 1 / (2 * ↑i + 3)) * (2 * (1 / (2 * ↑i + 2)))
  induction n with
  --> ⊢ 2 - 2 / (2 * ↑0 + 1) = ∑ i ∈ Finset.range 0, (1 / (2 * ↑i + 1) + 1 / (2 * ↑i + 3)) * (2 * (1 / (2 * ↑i + 2)))
  | zero => simp
  --> ih : 2 - 2 / (2 * ↑n + 1) = ∑ i ∈ Finset.range n, (1 / (2 * ↑i + 1) + 1 / (2 * ↑i + 3)) * (2 * (1 / (2 * ↑i + 2)))
  --> ⊢ 2 - 2 / (2 * ↑(n + 1) + 1) = ∑ i ∈ Finset.range (n + 1), …
  | succ n ih => rw [Finset.sum_range_succ, ← ih]; push_cast; field_simp; /-> ⊢ 2 * (↑n + 1) * (2 * (↑n + 1) + 1 - 1) * (2 * ↑n + 1) * (2 * ↑n + 3) = (2 * (↑n + 1) + 1) * (2 * (↑n + 1) * (2 * ↑n + 1 - 1) * (2 * ↑n + 3) + (2 * ↑n + 3 + (2 * ↑n + 1))) -/ ring

/-- The weights that we use are at most a multiple of Kato's. -/
def Tame (f : ℝ → ℝ) (M : ℝ) : Prop := Measurable f ∧ ∀ x, 0 < x → |f x| ≤ M / x

lemma Tame.nonneg {f : ℝ → ℝ} {M : ℝ} (h : Tame f M) : 0 ≤ M := by
  simpa using (abs_nonneg _).trans (h.2 1 one_pos)

structure Kernel (Q : ℝ → ℝ) (s : ℝ) : Prop where
  meas : Measurable Q
  pos : ∀ᵐ q ∂volume.restrict (Ioi (0 : ℝ)), 0 < q ∧ 0 ≤ Q q
  kato : HasInt (fun q => Q q * (1 / q)) s

lemma kernel0 {p : ℝ} (hp : 0 < p) : Kernel (Q0 p) (π ^ 2 / 2) :=
  ⟨by unfold Q0; fun_prop, (ae_pos_ne p).mono fun _ h => ⟨h.1, (Q_nonneg hp h).1⟩, kato0 hp⟩

lemma kernel1 {p : ℝ} (hp : 0 < p) : Kernel (Q1 p) 2 :=
  ⟨by unfold Q1 Q0; fun_prop, (ae_pos_ne p).mono fun _ h => ⟨h.1, (Q_nonneg hp h).2⟩, kato1 hp⟩

section
variable {Q f g : ℝ → ℝ} {s M N : ℝ}

lemma Kernel.dom (k : Kernel Q s) (h : Tame f M) :
    ∀ᵐ q ∂volume.restrict (Ioi (0 : ℝ)), ‖Q q * f q‖ ≤ M * (Q q * (1 / q)) := by
  filter_upwards [k.pos] with q hq
  --> q : ℝ;  hq : 0 < q ∧ 0 ≤ Q q
  rw [norm_mul, norm_of_nonneg hq.2]
  --> ⊢ Q q * ‖f q‖ ≤ M * (Q q * (1 / q))
  exact (mul_le_mul_of_nonneg_left (h.2 q hq.1) hq.2).trans_eq (by ring)

lemma Kernel.int (k : Kernel Q s) (h : Tame f M) : IntegrableOn (fun q => Q q * f q) (Ioi 0) :=
  (k.kato.mul M).1.mono' (k.meas.mul h.1).aestronglyMeasurable (k.dom h)

lemma Kernel.bound (k : Kernel Q s) (h : Tame f M) : |∫ q in Ioi 0, Q q * f q| ≤ M * s :=
  (k.kato.mul M).2 ▸ norm_integral_le_of_norm_le (k.kato.mul M).1 (k.dom h)

lemma Kernel.mono (k : Kernel Q s) (hf : Tame f M) (hg : Tame g N) {η : ℝ}
    (h : ∀ x, 0 < x → f x ≤ g x + η / x) :
    ∫ q in Ioi 0, Q q * f q ≤ (∫ q in Ioi 0, Q q * g q) + η * s := by
  have := HasInt.add ⟨k.int hg, rfl⟩ (k.kato.mul η)
  --> this : HasInt (fun x => Q x * g x + η * (Q x * (1 / x))) ((∫ (x : ℝ) in Ioi 0, Q x * g x) + η * s)
  rw [← this.2]
  --> ⊢ ∫ (q : ℝ) in Ioi 0, Q q * f q ≤ ∫ (x : ℝ) in Ioi 0, (fun x => Q x * g x + η * (Q x * (1 / x))) x
  apply integral_mono_ae (k.int hf) this.1
  --> ⊢ (fun q => Q q * f q) ≤ᵐ[volume.restrict (Ioi 0)] fun x => Q x * g x + η * (Q x * (1 / x))
  filter_upwards [k.pos] with q hq
  --> q : ℝ;  hq : 0 < q ∧ 0 ≤ Q q  ⊢ Q q * f q ≤ Q q * g q + η * (Q q * (1 / q))
  exact (mul_le_mul_of_nonneg_left (h q hq.1) hq.2).trans_eq (by ring)
end

/-- The free energy, and the ratio of the lower to the upper components, in units where `c = 1`. -/
def En (x : ℝ) : ℝ := √(1 + x ^ 2)
def tt (x : ℝ) : ℝ := x / (En x + 1)
def Wt (l x : ℝ) : ℝ := (En x - l) * (1 + tt x ^ 2)
/-- The Coulomb operator in the `s` channel. -/
def KK (f : ℝ → ℝ) (x : ℝ) : ℝ := K0 f x + tt x * K1 (fun y => tt y * f y) x

lemma En_sq (x : ℝ) : En x ^ 2 = 1 + x ^ 2 := sq_sqrt (by positivity)
lemma one_le_En (x : ℝ) : 1 ≤ En x := one_le_sqrt.2 (by nlinarith [sq_nonneg x])
lemma En_pos (x : ℝ) : 0 < En x := one_pos.trans_le (one_le_En x)
lemma le_En (x : ℝ) : x ≤ En x := le_sqrt_of_sq_le (by linarith)
lemma En_le {x : ℝ} (h : 0 ≤ x) : En x ≤ 1 + x := sqrt_le_iff.2 ⟨by linarith, by nlinarith⟩
lemma tt_pos {x : ℝ} (h : 0 < x) : 0 < tt x := by have := En_pos x; unfold tt; /-> this : 0 < En x  ⊢ 0 < x / (En x + 1) -/ positivity
lemma tt_lt (x : ℝ) : tt x < 1 := (div_lt_one (by linarith [En_pos x])).2 (by linarith [le_En x])
@[fun_prop] lemma En_cont : Continuous En := by unfold En; fun_prop
@[fun_prop] lemma tt_cont : Continuous tt :=
  continuous_id.div (by fun_prop) fun x => by have := En_pos x; /-> this : 0 < En x  ⊢ En x + 1 ≠ 0 -/ positivity

lemma Tame.tt {f : ℝ → ℝ} {M : ℝ} (h : Tame f M) : Tame (fun y => tt y * f y) M :=
  ⟨tt_cont.measurable.mul h.1, fun x hx => by
    --> ⊢ |(fun y => BR.tt y * f y) x| ≤ M / x
    rw [abs_mul, abs_of_pos (tt_pos hx)]
    --> ⊢ BR.tt x * |f x| ≤ M / x
    exact (mul_le_of_le_one_left (abs_nonneg _) (tt_lt x).le).trans (h.2 x hx)⟩

/-! ## Integrals with an axis of symmetry -/

lemma plane_lint (z : ℝ) {F : ℝ → ENNReal} (hF : Measurable F) :
    ∫⁻ w : ℝ × ℝ, F √(z ^ 2 + (w.1 ^ 2 + w.2 ^ 2)) = ∫⁻ r in Ioi |z|, ENNReal.ofReal (2 * π * r) * F r := …  -- left out, as it's proved elsewhere

def cone (w : ℝ × ℝ) : ℝ := if |w.2| < w.1 then 2 * π * w.1 else 0

lemma cone_nonneg (w : ℝ × ℝ) : 0 ≤ cone w := by
  unfold cone; split_ifs with h
  · have := (abs_nonneg _).trans_lt h; positivity
  · rfl

@[fun_prop] lemma cone_meas : Measurable cone :=
  Measurable.ite (measurableSet_lt (by fun_prop) (by fun_prop)) (by fun_prop) (by fun_prop)

lemma axial_lint {e : Space} (he : ‖e‖ = 1) {F : ℝ × ℝ → ENNReal} (hF : Measurable F) :
    ∫⁻ q : Space, F (‖q‖, inner ℝ e q) = ∫⁻ w, ENNReal.ofReal (cone w) * F w := by
  obtain ⟨R, hR⟩ : ∃ R : Space ≃ₗᵢ[ℝ] Space, R (EuclideanSpace.single 0 1) = e :=
    ⟨_, Submodule.reflection_sub (by simp [he])⟩
  have mp : MeasurePreserving (fun q : Space => (q 0, q 1, q 2)) volume (volume.prod volume) :=
    ((MeasurePreserving.id volume).prod (volume_preserving_finTwoArrow ℝ)).comp
      ((volume_preserving_piFinSuccAbove (fun _ : Fin 3 => ℝ) 0).comp (PiLp.volume_preserving_ofLp (Fin 3)))
  rw [← R.measurePreserving.lintegral_comp (by fun_prop)]
  --> ⊢ ∫⁻ (a : Space), F (‖R a‖, inner ℝ e (R a)) ∂volume = ∫⁻ (w : ℝ × ℝ), ENNReal.ofReal (cone w) * F w
  have := mp.lintegral_comp (f := fun w => F (√(w.1 ^ 2 + (w.2.1 ^ 2 + w.2.2 ^ 2)), w.1)) (by fun_prop)
  --> this : ∫⁻ (a : Space), F (√((a.ofLp 0, a.ofLp 1, a.ofLp 2).1 ^ 2 + ((a.ofLp 0, a.ofLp 1, a.ofLp 2).2.1 ^ 2 + (a.ofLp 0, a.ofLp 1, a.ofLp 2).2.2 ^ 2)), (a.ofLp 0, a.ofLp 1, a.ofLp 2).1) = ∫⁻ (b : (fun x => ℝ) 0 × (fun x => ℝ) 1 × (fun x => ℝ) 2), F (√(b.1 ^ 2 + (b.2.1 ^ 2 + b.2.2 ^ 2)), b.1) ∂volume.prod volume
  refine Eq.trans (lintegral_congr fun q => ?_) (this.trans ?_)
  --> q : Space
  --> ⊢ F (‖R q‖, inner ℝ e (R q)) = F (√((q.ofLp 0, q.ofLp 1, q.ofLp 2).1 ^ 2 + ((q.ofLp 0, q.ofLp 1, q.ofLp 2).2.1 ^ 2 + (q.ofLp 0, q.ofLp 1, q.ofLp 2).2.2 ^ 2)), (q.ofLp 0, q.ofLp 1, q.ofLp 2).1)
  · rw [← hR, R.inner_map_map, R.norm_map]
    --> ⊢ F (‖q‖, inner ℝ (EuclideanSpace.single 0 1) q) = …
    simp [EuclideanSpace.norm_eq, Fin.sum_univ_three, EuclideanSpace.inner_single_left, add_assoc]
  --> ⊢ ∫⁻ (b : (fun x => ℝ) 0 × (fun x => ℝ) 1 × (fun x => ℝ) 2), F (√(b.1 ^ 2 + (b.2.1 ^ 2 + b.2.2 ^ 2)), b.1) ∂volume.prod volume = …
  · rw [lintegral_prod _ (by fun_prop)]
    --> ⊢ ∫⁻ (x : (fun x => ℝ) 0) (y : (fun x => ℝ) 1 × (fun x => ℝ) 2), F (√((x, y).1 ^ 2 + ((x, y).2.1 ^ 2 + (x, y).2.2 ^ 2)), (x, y).1) = …
    conv_rhs => rw [Measure.volume_eq_prod, lintegral_prod_symm _ (by fun_prop)]
    --> ⊢ … = ∫⁻ (y : ℝ) (x : ℝ), ENNReal.ofReal (cone (x, y)) * F (x, y)
    refine lintegral_congr fun z => ?_
    --> z : (fun x => ℝ) 0
    --> ⊢ ∫⁻ (y : (fun x => ℝ) 1 × (fun x => ℝ) 2), F (√((z, y).1 ^ 2 + ((z, y).2.1 ^ 2 + (z, y).2.2 ^ 2)), (z, y).1) = ∫⁻ (x : ℝ), ENNReal.ofReal (cone (x, z)) * F (x, z)
    rw [plane_lint z (F := fun r => F (r, z)) (by fun_prop), ← lintegral_indicator measurableSet_Ioi]
    --> ⊢ ∫⁻ (a : ℝ), (Ioi |z|).indicator (fun r => ENNReal.ofReal (2 * π * r) * F (r, z)) a = …
    refine lintegral_congr fun r => ?_
    --> r : ℝ  ⊢ (Ioi |z|).indicator … r = ENNReal.ofReal (cone (r, z)) * F (r, z)
    by_cases h : |z| < r <;> simp [cone, h]

lemma axial_map {e : Space} (he : ‖e‖ = 1) :
    Measure.map (fun q : Space => (‖q‖, inner ℝ e q)) volume =
      volume.withDensity fun w => ENNReal.ofReal (cone w) := by
  refine Measure.ext_of_lintegral _ fun F hF => ?_
  --> F : ℝ × ℝ → ENNReal;  hF : Measurable F  ⊢ ∫⁻ (a : ℝ × ℝ), F a ∂… = ∫⁻ (a : ℝ × ℝ), F a ∂…
  rw [lintegral_map hF (by fun_prop), axial_lint he hF,
    lintegral_withDensity_eq_lintegral_mul _ (by fun_prop) hF]; /-> ⊢ ∫⁻ (w : ℝ × ℝ), ENNReal.ofReal (cone w) * F w = ∫⁻ (a : ℝ × ℝ), ((fun w => ENNReal.ofReal (cone w)) * F) a ∂volume -/ rfl

lemma axial_iff {e : Space} (he : ‖e‖ = 1) {F : ℝ × ℝ → ℝ} (hF : Measurable F) :
    Integrable (fun q : Space => F (‖q‖, inner ℝ e q)) ↔
      Integrable (fun w => cone w * F w) (volume.prod volume) := by
  refine (integrable_map_measure (f := fun q : Space => (‖q‖, inner ℝ e q)) hF.aestronglyMeasurable
    (by fun_prop)).symm.trans ?_
  --> ⊢ Integrable F (Measure.map (fun q => (‖q‖, inner ℝ e q)) volume) ↔ …
  rw [axial_map he, integrable_withDensity_iff_integrable_smul' (by fun_prop) (by simp)]
  --> ⊢ Integrable (fun x => (ENNReal.ofReal (cone x)).toReal • F x) volume ↔ …
  simp only [ENNReal.toReal_ofReal (cone_nonneg _)]; /-> ⊢ Integrable (fun x => cone x • F x) volume ↔ Integrable (fun w => cone w * F w) (volume.prod volume) -/ rfl

lemma cone_int (F : ℝ × ℝ → ℝ) (r : ℝ) :
    ∫ z, cone (r, z) * F (r, z) = (Ioi 0).indicator (fun r => 2 * π * r * ∫ z in -r..r, F (r, z)) r := by
  by_cases h : 0 < r
  --> h : 0 < r
  · rw [indicator_of_mem (mem_Ioi.2 h), intervalIntegral.integral_of_le (by linarith), integral_Ioc_eq_integral_Ioo,
      ← integral_const_mul, ← integral_indicator measurableSet_Ioo]
    --> ⊢ ∫ (z : ℝ), cone (r, z) * F (r, z) = ∫ (x : ℝ), (Ioo (-r) r).indicator (fun a => 2 * π * r * F (r, a)) x ∂volume
    congr 1; ext z
    --> z : ℝ  ⊢ cone (r, z) * F (r, z) = (Ioo (-r) r).indicator (fun a => 2 * π * r * F (r, a)) z
    simp [cone, indicator, abs_lt]
  --> h : ¬0 < r
  · have : ∀ z : ℝ, ¬|z| < r := fun z hz => h ((abs_nonneg z).trans_lt hz)
    simp [cone, this, h]

lemma axial_int {e : Space} (he : ‖e‖ = 1) {F : ℝ × ℝ → ℝ} (hF : Measurable F)
    (hi : Integrable fun q : Space => F (‖q‖, inner ℝ e q)) :
    ∫ q : Space, F (‖q‖, inner ℝ e q) = ∫ r in Ioi 0, 2 * π * r * ∫ z in -r..r, F (r, z) := by
  rw [← integral_map (φ := fun q : Space => (‖q‖, inner ℝ e q)) (by fun_prop) hF.aestronglyMeasurable,
    axial_map he, integral_withDensity_eq_integral_toReal_smul (by fun_prop) (by simp)]
  --> ⊢ ∫ (x : ℝ × ℝ), (ENNReal.ofReal (cone x)).toReal • F x ∂volume = …
  simp only [ENNReal.toReal_ofReal (cone_nonneg _), smul_eq_mul]
  --> ⊢ ∫ (x : ℝ × ℝ), cone x * F x ∂volume = ∫ (r : ℝ) in Ioi 0, 2 * π * r * ∫ (z : ℝ) in -r..r, F (r, z)
  rw [Measure.volume_eq_prod, integral_prod _ ((axial_iff he hF).1 hi)]
  --> ⊢ ∫ (x : ℝ) (y : ℝ), cone (x, y) * F (x, y) = ∫ (r : ℝ) in Ioi 0, 2 * π * r * ∫ (z : ℝ) in -r..r, F (r, z)
  simp only [cone_int]
  --> ⊢ ∫ (x : ℝ), (Ioi 0).indicator (fun r => …) x = ∫ (r : ℝ) in Ioi 0, 2 * π * r * ∫ (z : ℝ) in -r..r, F (r, z)
  exact integral_indicator measurableSet_Ioi

lemma axial_integrable {e : Space} (he : ‖e‖ = 1) {F : ℝ × ℝ → ℝ} (hF : Measurable F)
    (h1 : ∀ᵐ r : ℝ, 0 < r → ContinuousOn (fun z => F (r, z)) (Icc (-r) r))
    (h2 : IntegrableOn (fun r => 2 * π * r * ∫ z in -r..r, ‖F (r, z)‖) (Ioi 0)) :
    Integrable fun q : Space => F (‖q‖, inner ℝ e q) := by
  rw [axial_iff he hF, integrable_prod_iff (by fun_prop)]
  --> ⊢ (∀ᵐ (x : ℝ), Integrable (fun y => cone (x, y) * F (x, y)) volume) ∧ Integrable (fun x => ∫ (y : ℝ), ‖cone (x, y) * F (x, y)‖) volume
  constructor
  --> ⊢ ∀ᵐ (x : ℝ), Integrable (fun y => cone (x, y) * F (x, y)) volume
  · filter_upwards [h1] with r hr
    --> r : ℝ;  hr : 0 < r → ContinuousOn (fun z => F (r, z)) (Icc (-r) r)
    --> ⊢ Integrable (fun y => cone (r, y) * F (r, y)) volume
    have : IntegrableOn (fun z => F (r, z)) (Ioo (-r) r) := by
      by_cases h : 0 < r
      --> h : 0 < r
      · exact (hr h).integrableOn_Icc.mono_set Ioo_subset_Icc_self
      --> h : ¬0 < r
      · rw [Ioo_eq_empty (by linarith)]; /-> ⊢ IntegrableOn (fun z => F (r, z)) ∅ volume -/ exact integrableOn_empty
    refine ((this.integrable_indicator measurableSet_Ioo).const_mul (2 * π * r)).congr (.of_forall fun z => ?_)
    --> z : ℝ
    --> ⊢ (fun x => 2 * π * r * (Ioo (-r) r).indicator (fun z => F (r, z)) x) z = (fun y => cone (r, y) * F (r, y)) z
    simp [cone, indicator, abs_lt]
  --> ⊢ Integrable (fun x => ∫ (y : ℝ), ‖cone (x, y) * F (x, y)‖) volume
  · simp only [norm_mul, norm_of_nonneg (cone_nonneg _), cone_int fun w => ‖F w‖]
    --> ⊢ Integrable (fun x => (Ioi 0).indicator (fun r => 2 * π * r * ∫ (z : ℝ) in -r..r, ‖F (r, z)‖) x) volume
    exact h2.integrable_indicator measurableSet_Ioi

/-! ## The Coulomb kernel on `s` and `p` waves -/

lemma den_pos {P r z : ℝ} (hP : 0 < P) (h : r ≠ P) (hz : z ≤ r) : 0 < P ^ 2 + r ^ 2 - 2 * P * z := by
  nlinarith [sq_pos_of_ne_zero (sub_ne_zero.2 h)]

lemma den_cont {P r : ℝ} (hP : 0 < P) (h : r ≠ P) :
    ContinuousOn (fun z => 1 / (P ^ 2 + r ^ 2 - 2 * P * z)) (Icc (-r) r) :=
  continuousOn_const.div (by fun_prop) fun _ hz => (den_pos hP h hz.2).ne'

lemma ang0 {P r : ℝ} (hP : 0 < P) (h : 0 < r ∧ r ≠ P) :
    ∫ z in -r..r, 1 / (P ^ 2 + r ^ 2 - 2 * P * z) = Q0 P r / P := by
  have le : -r ≤ r := by linarith
  rw [intervalIntegral.integral_eq_sub_of_hasDerivAt (f := fun z => log (P ^ 2 + r ^ 2 - 2 * P * z) / (-2 * P))
    _ ((den_cont hP h.2).intervalIntegrable_of_Icc le)]
  --> ⊢ log (P ^ 2 + r ^ 2 - 2 * P * r) / (-2 * P) - log (P ^ 2 + r ^ 2 - 2 * P * -r) / (-2 * P) = Q0 P r / P
  · rw [show P ^ 2 + r ^ 2 - 2 * P * r = (P - r) ^ 2 by ring,
      show P ^ 2 + r ^ 2 - 2 * P * -r = (P + r) ^ 2 by ring, log_pow, log_pow, Q0]
    --> ⊢ ↑2 * log (P - r) / (-2 * P) - ↑2 * log (P + r) / (-2 * P) = (log (P + r) - log (P - r)) / P
    push_cast; field_simp; /-> ⊢ -log (P - r) - -log (P + r) = log (P + r) - log (P - r) -/ ring
  --> ⊢ ∀ x ∈ uIcc (-r) r, HasDerivAt (fun z => log (P ^ 2 + r ^ 2 - 2 * P * z) / (-2 * P)) (1 / (P ^ 2 + r ^ 2 - 2 * P * x)) x
  · intro z hz
    --> z : ℝ;  hz : z ∈ uIcc (-r) r
    --> ⊢ HasDerivAt (fun z => log (P ^ 2 + r ^ 2 - 2 * P * z) / (-2 * P)) (1 / (P ^ 2 + r ^ 2 - 2 * P * z)) z
    rw [uIcc_of_le le] at hz
    --> hz : z ∈ Icc (-r) r
    have := (den_pos hP h.2 hz.2).ne'
    --> this : P ^ 2 + r ^ 2 - 2 * P * z ≠ 0
    refine (((((hasDerivAt_id' z).const_mul (2 * P)).const_sub (P ^ 2 + r ^ 2)).log this).div_const _).congr_deriv ?_
    --> ⊢ -(2 * P * 1) / (P ^ 2 + r ^ 2 - 2 * P * z) / (-2 * P) = 1 / (P ^ 2 + r ^ 2 - 2 * P * z)
    generalize P ^ 2 + r ^ 2 - 2 * P * z = d at this
    --> d : ℝ;  this : d ≠ 0  ⊢ -(2 * P * 1) / d / (-2 * P) = 1 / d
    field_simp

lemma ang1 {P r : ℝ} (hP : 0 < P) (h : 0 < r ∧ r ≠ P) :
    ∫ z in -r..r, z / (P ^ 2 + r ^ 2 - 2 * P * z) = r * Q1 P r / P := by
  have le : -r ≤ r := by linarith
  rw [intervalIntegral.integral_congr
    (g := fun z => (P ^ 2 + r ^ 2) / (2 * P) * (1 / (P ^ 2 + r ^ 2 - 2 * P * z)) - 1 / (2 * P)),
    intervalIntegral.integral_sub (((den_cont hP h.2).intervalIntegrable_of_Icc le).const_mul _) (by simp),
    intervalIntegral.integral_const_mul, ang0 hP h, intervalIntegral.integral_const, Q1, smul_eq_mul]
  --> ⊢ (P ^ 2 + r ^ 2) / (2 * P) * (Q0 P r / P) - (r - -r) * (1 / (2 * P)) = r * ((P ^ 2 + r ^ 2) / (2 * P * r) * Q0 P r - 1) / P
  · have := h.1; field_simp; /-> this : 0 < r  ⊢ (P ^ 2 + r ^ 2) * Q0 P r - P * r * (1 - -1) = (P ^ 2 + r ^ 2) * Q0 P r - P * r * 2 -/ ring
  --> ⊢ EqOn (fun z => z / (P ^ 2 + r ^ 2 - 2 * P * z)) (fun z => (P ^ 2 + r ^ 2) / (2 * P) * (1 / (P ^ 2 + r ^ 2 - 2 * P * z)) - 1 / (2 * P)) (uIcc (-r) r)
  · intro z hz
    --> z : ℝ;  hz : z ∈ uIcc (-r) r
    --> ⊢ (fun z => z / (P ^ 2 + r ^ 2 - 2 * P * z)) z = (fun z => (P ^ 2 + r ^ 2) / (2 * P) * (1 / (P ^ 2 + r ^ 2 - 2 * P * z)) - 1 / (2 * P)) z
    rw [uIcc_of_le le] at hz
    --> hz : z ∈ Icc (-r) r
    have := (den_pos hP h.2 hz.2).ne'
    --> this : P ^ 2 + r ^ 2 - 2 * P * z ≠ 0
    simp only
    --> ⊢ z / (P ^ 2 + r ^ 2 - 2 * P * z) = (P ^ 2 + r ^ 2) / (2 * P) * (1 / (P ^ 2 + r ^ 2 - 2 * P * z)) - 1 / (2 * P)
    generalize e : P ^ 2 + r ^ 2 - 2 * P * z = d at this
    --> d : ℝ;  e : P ^ 2 + r ^ 2 - 2 * P * z = d;  this : d ≠ 0
    --> ⊢ z / d = (P ^ 2 + r ^ 2) / (2 * P) * (1 / d) - 1 / (2 * P)
    field_simp; /-> ⊢ z * P * 2 = P ^ 2 + r ^ 2 - d -/ linarith

lemma exists_axis {p : Space} (hp : p ≠ 0) : ∃ e : Space, ‖e‖ = 1 ∧ p = ‖p‖ • e ∧
    ∀ q : Space, ‖p - q‖ ^ 2 = ‖p‖ ^ 2 + ‖q‖ ^ 2 - 2 * ‖p‖ * inner ℝ e q := by
  have := norm_pos_iff.2 hp
  --> this : 0 < ‖p‖
  refine ⟨‖p‖⁻¹ • p, by simp [norm_smul, hp], by simp [smul_smul, hp], fun q => ?_⟩
  --> q : Space  ⊢ ‖p - q‖ ^ 2 = ‖p‖ ^ 2 + ‖q‖ ^ 2 - 2 * ‖p‖ * inner ℝ (‖p‖⁻¹ • p) q
  rw [norm_sub_sq_real, real_inner_smul_left]; field_simp; /-> ⊢ ‖p‖ ^ 2 - 2 * inner ℝ p q + ‖q‖ ^ 2 = ‖p‖ ^ 2 + ‖q‖ ^ 2 - 2 * inner ℝ p q -/ ring

lemma coul0 {f : ℝ → ℝ} {M : ℝ} (hf : Tame f M) {p : Space} (hp : p ≠ 0) :
    Integrable (fun q : Space => f ‖q‖ / ‖q‖ / ‖p - q‖ ^ 2) ∧
      ∫ q : Space, f ‖q‖ / ‖q‖ / ‖p - q‖ ^ 2 = 2 * π * K0 f ‖p‖ / ‖p‖ := by
  obtain ⟨e, he, -, hd⟩ := exists_axis hp
  --> e : Space;  he : ‖e‖ = 1;  hd : ∀ (q : Space), ‖p - q‖ ^ 2 = ‖p‖ ^ 2 + ‖q‖ ^ 2 - 2 * ‖p‖ * inner ℝ e q
  have hP := norm_pos_iff.2 hp
  --> hP : 0 < ‖p‖
  generalize ‖p‖ = P at *
  --> P : ℝ;  hd : ∀ (q : Space), ‖p - q‖ ^ 2 = P ^ 2 + ‖q‖ ^ 2 - 2 * P * inner ℝ e q;  hP : 0 < P
  --> ⊢ … ∧ … = 2 * π * K0 f P / P
  have fm := hf.1
  --> fm : Measurable f
  set F : ℝ × ℝ → ℝ := fun w => f w.1 / w.1 * (1 / (P ^ 2 + w.1 ^ 2 - 2 * P * w.2)) with hF
  have Fm : Measurable F := by fun_prop
  have eq : ∀ q : Space, f ‖q‖ / ‖q‖ / ‖p - q‖ ^ 2 = F (‖q‖, inner ℝ e q) := fun q => by
    --> q : Space  ⊢ f ‖q‖ / ‖q‖ / ‖p - q‖ ^ 2 = F (‖q‖, inner ℝ e q)
    rw [hd, hF]; /-> ⊢ f ‖q‖ / ‖q‖ / (P ^ 2 + ‖q‖ ^ 2 - 2 * P * inner ℝ e q) = (fun w => f w.1 / w.1 * (1 / (P ^ 2 + w.1 ^ 2 - 2 * P * w.2))) (‖q‖, inner ℝ e q) -/ ring
  have hi : Integrable fun q : Space => F (‖q‖, inner ℝ e q) := by
    refine axial_integrable he Fm ((volume.ae_ne P).mono fun r hr _ =>
      (continuousOn_const (c := f r / r)).mul (den_cont hP hr)) ?_
    --> ⊢ IntegrableOn (fun r => 2 * π * r * ∫ (z : ℝ) in -r..r, ‖F (r, z)‖) (Ioi 0) volume
    refine (((kernel0 hP).int hf).norm.const_mul (2 * π / P)).congr ?_
    --> ⊢ (fun x => 2 * π / P * ‖Q0 P x * f x‖) =ᵐ[volume.restrict (Ioi 0)] fun r => …
    filter_upwards [ae_pos_ne P] with r hr
    --> r : ℝ;  hr : 0 < r ∧ r ≠ P  ⊢ 2 * π / P * ‖Q0 P r * f r‖ = 2 * π * r * ∫ (z : ℝ) in -r..r, ‖F (r, z)‖
    rw [intervalIntegral.integral_congr (g := fun z => ‖f r‖ / r * (1 / (P ^ 2 + r ^ 2 - 2 * P * z))),
      intervalIntegral.integral_const_mul, ang0 hP hr, norm_mul, norm_of_nonneg (Q_nonneg hP hr).1]
    --> ⊢ 2 * π / P * (Q0 P r * ‖f r‖) = 2 * π * r * (‖f r‖ / r * (Q0 P r / P))
    · have := hr.1; /-> this : 0 < r -/ field_simp
    --> ⊢ EqOn (fun z => ‖F (r, z)‖) (fun z => ‖f r‖ / r * (1 / (P ^ 2 + r ^ 2 - 2 * P * z))) (uIcc (-r) r)
    · intro z hz
      --> z : ℝ;  hz : z ∈ uIcc (-r) r
      --> ⊢ (fun z => ‖F (r, z)‖) z = (fun z => ‖f r‖ / r * (1 / (P ^ 2 + r ^ 2 - 2 * P * z))) z
      rw [uIcc_of_le (by linarith)] at hz
      --> hz : z ∈ Icc (-r) r
      simp only [hF, norm_mul, norm_div, norm_one, norm_of_nonneg hr.1.le, norm_of_nonneg (den_pos hP hr.2 hz.2).le]
  simp only [eq]
  --> ⊢ Integrable (fun q => F (‖q‖, inner ℝ e q)) volume ∧ ∫ (q : Space), F (‖q‖, inner ℝ e q) = 2 * π * K0 f P / P
  refine ⟨hi, ?_⟩
  --> ⊢ ∫ (q : Space), F (‖q‖, inner ℝ e q) = 2 * π * K0 f P / P
  rw [axial_int he Fm hi, K0, ← integral_const_mul, ← integral_div]
  --> ⊢ ∫ (r : ℝ) in Ioi 0, 2 * π * r * ∫ (z : ℝ) in -r..r, F (r, z) = ∫ (a : ℝ) in Ioi 0, 2 * π * (Q0 P a * f a) / P
  apply integral_congr_ae
  --> ⊢ (fun a => 2 * π * a * ∫ (z : ℝ) in -a..a, F (a, z)) =ᵐ[volume.restrict (Ioi 0)] fun a => 2 * π * (Q0 P a * f a) / P
  filter_upwards [ae_pos_ne P] with r hr
  --> r : ℝ;  hr : 0 < r ∧ r ≠ P  ⊢ 2 * π * r * ∫ (z : ℝ) in -r..r, F (r, z) = 2 * π * (Q0 P r * f r) / P
  simp only [hF]
  --> ⊢ 2 * π * r * ∫ (z : ℝ) in -r..r, f r / r * (1 / (P ^ 2 + r ^ 2 - 2 * P * z)) = 2 * π * (Q0 P r * f r) / P
  rw [intervalIntegral.integral_const_mul, ang0 hP hr]
  --> ⊢ 2 * π * r * (f r / r * (Q0 P r / P)) = 2 * π * (Q0 P r * f r) / P
  have := hr.1; field_simp

lemma coul1 {f : ℝ → ℝ} {M : ℝ} (hf : Tame f M) {p : Space} (hp : p ≠ 0) (a : Space) :
    Integrable (fun q : Space => f ‖q‖ / ‖q‖ ^ 2 * inner ℝ a q / ‖p - q‖ ^ 2) ∧
      ∫ q : Space, f ‖q‖ / ‖q‖ ^ 2 * inner ℝ a q / ‖p - q‖ ^ 2 = 2 * π * K1 f ‖p‖ / ‖p‖ ^ 2 * inner ℝ a p := by
  have fm := hf.1
  --> fm : Measurable f
  have hi : ∀ a : Space, Integrable fun q : Space => f ‖q‖ / ‖q‖ ^ 2 * inner ℝ a q / ‖p - q‖ ^ 2 := fun a => by
    --> ⊢ Integrable (fun q => f ‖q‖ / ‖q‖ ^ 2 * inner ℝ a q / ‖p - q‖ ^ 2) volume
    refine ((coul0 hf hp).1.bdd_mul (f := fun q => inner ℝ a q / ‖q‖) (c := ‖a‖)
      (Measurable.aestronglyMeasurable (by fun_prop)) (.of_forall fun q => ?_)).congr (.of_forall fun q => by ring)
    --> q : Space  ⊢ ‖inner ℝ a q / ‖q‖‖ ≤ ‖a‖
    rw [norm_div, norm_norm]
    --> ⊢ ‖inner ℝ a q‖ / ‖q‖ ≤ ‖a‖
    exact div_le_of_le_mul₀ (norm_nonneg _) (norm_nonneg _) (norm_inner_le_norm _ _)
  refine ⟨hi a, ?_⟩
  --> ⊢ ∫ (q : Space), f ‖q‖ / ‖q‖ ^ 2 * inner ℝ a q / ‖p - q‖ ^ 2 = 2 * π * K1 f ‖p‖ / ‖p‖ ^ 2 * inner ℝ a p
  obtain ⟨e, he, hpe, hd⟩ := exists_axis hp
  --> e : Space;  he : ‖e‖ = 1;  hpe : p = ‖p‖ • e
  --> hd : ∀ (q : Space), ‖p - q‖ ^ 2 = ‖p‖ ^ 2 + ‖q‖ ^ 2 - 2 * ‖p‖ * inner ℝ e q
  have hP := norm_pos_iff.2 hp
  --> hP : 0 < ‖p‖
  generalize ‖p‖ = P at *
  --> P : ℝ;  hpe : p = P • e;  hd : ∀ (q : Space), ‖p - q‖ ^ 2 = P ^ 2 + ‖q‖ ^ 2 - 2 * P * inner ℝ e q
  --> hP : 0 < P
  --> ⊢ ∫ (q : Space), f ‖q‖ / ‖q‖ ^ 2 * inner ℝ a q / ‖p - q‖ ^ 2 = 2 * π * K1 f P / P ^ 2 * inner ℝ a p
  have along : ∫ q : Space, f ‖q‖ / ‖q‖ ^ 2 * inner ℝ e q / ‖p - q‖ ^ 2 = 2 * π * K1 f P / P := by
    set F : ℝ × ℝ → ℝ := fun w => f w.1 / w.1 ^ 2 * (w.2 / (P ^ 2 + w.1 ^ 2 - 2 * P * w.2)) with hF
    have eq : ∀ q : Space, f ‖q‖ / ‖q‖ ^ 2 * inner ℝ e q / ‖p - q‖ ^ 2 = F (‖q‖, inner ℝ e q) := fun q => by
      --> q : Space  ⊢ f ‖q‖ / ‖q‖ ^ 2 * inner ℝ e q / ‖p - q‖ ^ 2 = F (‖q‖, inner ℝ e q)
      rw [hd, hF]; /-> ⊢ f ‖q‖ / ‖q‖ ^ 2 * inner ℝ e q / (P ^ 2 + ‖q‖ ^ 2 - 2 * P * inner ℝ e q) = (fun w => f w.1 / w.1 ^ 2 * (w.2 / (P ^ 2 + w.1 ^ 2 - 2 * P * w.2))) (‖q‖, inner ℝ e q) -/ ring
    have := hi e
    --> this : Integrable (fun q => f ‖q‖ / ‖q‖ ^ 2 * inner ℝ e q / ‖p - q‖ ^ 2) volume
    simp only [eq] at this ⊢
    --> this : Integrable (fun q => F (‖q‖, inner ℝ e q)) volume
    --> ⊢ ∫ (q : Space), F (‖q‖, inner ℝ e q) = 2 * π * K1 f P / P
    rw [axial_int he (by fun_prop) this, K1, ← integral_const_mul, ← integral_div]
    --> ⊢ ∫ (r : ℝ) in Ioi 0, 2 * π * r * ∫ (z : ℝ) in -r..r, F (r, z) = ∫ (a : ℝ) in Ioi 0, 2 * π * (Q1 P a * f a) / P
    apply integral_congr_ae
    --> ⊢ (fun a => 2 * π * a * ∫ (z : ℝ) in -a..a, F (a, z)) =ᵐ[volume.restrict (Ioi 0)] fun a => 2 * π * (Q1 P a * f a) / P
    filter_upwards [ae_pos_ne P] with r hr
    --> r : ℝ;  hr : 0 < r ∧ r ≠ P  ⊢ 2 * π * r * ∫ (z : ℝ) in -r..r, F (r, z) = 2 * π * (Q1 P r * f r) / P
    simp only [hF]
    --> ⊢ 2 * π * r * ∫ (z : ℝ) in -r..r, f r / r ^ 2 * (z / (P ^ 2 + r ^ 2 - 2 * P * z)) = 2 * π * (Q1 P r * f r) / P
    rw [intervalIntegral.integral_const_mul, ang1 hP hr]
    --> ⊢ 2 * π * r * (f r / r ^ 2 * (r * Q1 P r / P)) = 2 * π * (Q1 P r * f r) / P
    have := hr.1; field_simp
  set R := (ℝ ∙ e).reflection with hR
  have hRa : ∀ a q : Space, inner ℝ a (R q) = 2 * inner ℝ a e * inner ℝ e q - inner ℝ a q := fun a q => by
    --> q : Space  ⊢ inner ℝ a (R q) = 2 * inner ℝ a e * inner ℝ e q - inner ℝ a q
    rw [hR, Submodule.reflection_singleton_apply, two_smul]
    --> ⊢ inner ℝ a ((inner ℝ e q / ↑‖e‖ ^ 2) • e + (inner ℝ e q / ↑‖e‖ ^ 2) • e - q) = …
    simp only [inner_sub_right, inner_add_right, real_inner_smul_right, he]
    --> ⊢ inner ℝ e q / ↑1 ^ 2 * inner ℝ a e + inner ℝ e q / ↑1 ^ 2 * inner ℝ a e - inner ℝ a q = …
    simp; /-> ⊢ inner ℝ e q * inner ℝ a e + inner ℝ e q * inner ℝ a e = 2 * inner ℝ a e * inner ℝ e q -/ ring
  have := R.measurePreserving.integral_comp R.toHomeomorph.measurableEmbedding
    fun q : Space => f ‖q‖ / ‖q‖ ^ 2 * inner ℝ a q / ‖p - q‖ ^ 2
  --> this : ∫ (x : Space), f ‖R x‖ / ‖R x‖ ^ 2 * inner ℝ a (R x) / ‖p - R x‖ ^ 2 ∂volume = ∫ (y : Space), f ‖y‖ / ‖y‖ ^ 2 * inner ℝ a y / ‖p - y‖ ^ 2 ∂volume
  have eq : ∀ q : Space, f ‖R q‖ / ‖R q‖ ^ 2 * inner ℝ a (R q) / ‖p - R q‖ ^ 2 =
      2 * inner ℝ a e * (f ‖q‖ / ‖q‖ ^ 2 * inner ℝ e q / ‖p - q‖ ^ 2) -
        f ‖q‖ / ‖q‖ ^ 2 * inner ℝ a q / ‖p - q‖ ^ 2 := fun q => by
    --> q : Space
    --> ⊢ f ‖R q‖ / ‖R q‖ ^ 2 * inner ℝ a (R q) / ‖p - R q‖ ^ 2 = 2 * inner ℝ a e * (f ‖q‖ / ‖q‖ ^ 2 * inner ℝ e q / ‖p - q‖ ^ 2) - …
    have : ‖p - R q‖ ^ 2 = ‖p - q‖ ^ 2 := by rw [hd, hd, hRa, R.norm_map, real_inner_self_eq_norm_sq, he]; /-> ⊢ P ^ 2 + ‖q‖ ^ 2 - 2 * P * (2 * 1 ^ 2 * inner ℝ e q - inner ℝ e q) = P ^ 2 + ‖q‖ ^ 2 - 2 * P * inner ℝ e q -/ ring
    rw [this, hRa, R.norm_map]; /-> ⊢ f ‖q‖ / ‖q‖ ^ 2 * (2 * inner ℝ a e * inner ℝ e q - inner ℝ a q) / ‖p - q‖ ^ 2 = … -/ ring
  simp only [eq] at this
  --> this : ∫ (x : Space), 2 * inner ℝ a e * (f ‖x‖ / ‖x‖ ^ 2 * inner ℝ e x / ‖p - x‖ ^ 2) - f ‖x‖ / ‖x‖ ^ 2 * inner ℝ a x / ‖p - x‖ ^ 2 ∂volume = …
  rw [integral_sub ((hi e).const_mul _) (hi a), integral_const_mul, along] at this
  --> this : 2 * inner ℝ a e * (2 * π * K1 f P / P) - ∫ (a_1 : Space), f ‖a_1‖ / ‖a_1‖ ^ 2 * inner ℝ a a_1 / ‖p - a_1‖ ^ 2 ∂volume = …
  have e2 : 2 * π * K1 f P / P ^ 2 * inner ℝ a p = inner ℝ a e * (2 * π * K1 f P / P) := by
    rw [hpe, real_inner_smul_right]; /-> ⊢ 2 * π * K1 f P / P ^ 2 * (P * inner ℝ a e) = inner ℝ a e * (2 * π * K1 f P / P) -/ field_simp
  linarith

lemma light_pos : 0 < light := by unfold light; /-> ⊢ 0 < 137.036 -/ norm_num

lemma Tame.scale {f : ℝ → ℝ} {M : ℝ} (h : Tame f M) : Tame (fun r => f (r / light)) (M * light) :=
  ⟨h.1.comp (by fun_prop), fun x hx => (h.2 _ (div_pos hx light_pos)).trans_eq (by field_simp)⟩

lemma K_scale (f : ℝ → ℝ) {P : ℝ} (hP : 0 < P) :
    K0 (fun r => f (r / light)) P = light * K0 f (P / light) ∧
      K1 (fun r => f (r / light)) P = light * K1 f (P / light) := by
  have hc := light_pos
  --> hc : 0 < light
  have key : ∀ g : ℝ → ℝ, ∫ x in Ioi 0, g x = light * ∫ x in Ioi 0, g (light * x) := fun g => by
    --> g : ℝ → ℝ  ⊢ ∫ (x : ℝ) in Ioi 0, g x = light * ∫ (x : ℝ) in Ioi 0, g (light * x)
    rw [integral_comp_mul_left_Ioi g 0 hc]; /-> ⊢ ∫ (x : ℝ) in Ioi 0, g x = light * light⁻¹ • ∫ (x : ℝ) in Ioi (light * 0), g x -/ simp [hc.ne']
  have q : ∀ x, 0 < x ∧ x ≠ P / light → Q0 P (light * x) = Q0 (P / light) x := fun x hx => by
    --> x : ℝ;  hx : 0 < x ∧ x ≠ P / light  ⊢ Q0 P (light * x) = Q0 (P / light) x
    have := hx.1
    --> this : 0 < x
    rw [Q0, Q0, show P + light * x = light * (P / light + x) by field_simp,
      show P - light * x = light * (P / light - x) by field_simp, log_mul hc.ne' (by positivity),
      log_mul hc.ne' (sub_ne_zero.2 hx.2.symm)]
    --> ⊢ log light + log (P / light + x) - (log light + log (P / light - x)) = log (P / light + x) - log (P / light - x)
    ring
  constructor
  --> ⊢ K0 (fun r => f (r / light)) P = light * K0 f (P / light)
  · rw [K0, key, K0]; congr 1; apply integral_congr_ae
    --> ⊢ (fun a => Q0 P (light * a) * f (light * a / light)) =ᵐ[volume.restrict (Ioi 0)] fun a => Q0 (P / light) a * f a
    filter_upwards [ae_pos_ne (P / light)] with x hx
    --> x : ℝ;  hx : 0 < x ∧ x ≠ P / light
    --> ⊢ Q0 P (light * x) * f (light * x / light) = Q0 (P / light) x * f x
    rw [q x hx, mul_div_cancel_left₀ _ hc.ne']
  --> ⊢ K1 (fun r => f (r / light)) P = light * K1 f (P / light)
  · rw [K1, key, K1]; congr 1; apply integral_congr_ae
    --> ⊢ (fun a => Q1 P (light * a) * f (light * a / light)) =ᵐ[volume.restrict (Ioi 0)] fun a => Q1 (P / light) a * f a
    filter_upwards [ae_pos_ne (P / light)] with x hx
    --> x : ℝ;  hx : 0 < x ∧ x ≠ P / light
    --> ⊢ Q1 P (light * x) * f (light * x / light) = Q1 (P / light) x * f x
    rw [Q1, Q1, q x hx, mul_div_cancel_left₀ _ hc.ne']
    --> ⊢ ((P ^ 2 + (light * x) ^ 2) / (2 * P * (light * x)) * Q0 (P / light) x - 1) * f x = (((P / light) ^ 2 + x ^ 2) / (2 * (P / light) * x) * Q0 (P / light) x - 1) * f x
    have := hx.1; /-> this : 0 < x -/ field_simp

/-! ## The weighted Schur test -/

def Nice (v : Space → ℝ) : Prop := Continuous v ∧ HasCompactSupport v
def VV (v : Space → ℝ) : ℝ := ∫ w : Space × Space, v w.1 * v w.2 / ‖w.1 - w.2‖ ^ 2 ∂volume.prod volume

lemma Nice.int {v : Space → ℝ} (h : Nice v) :
    Integrable (fun w : Space × Space => v w.1 * v w.2 / ‖w.1 - w.2‖ ^ 2) (volume.prod volume) := by
  obtain ⟨R, -, hR⟩ := h.2.exists_pos_le_norm
  --> R : ℝ;  hR : ∀ (x : Space), R ≤ ‖x‖ → v x = 0
  obtain ⟨M, hM⟩ := h.1.bounded_above_of_compact_support h.2
  --> M : ℝ;  hM : ∀ (x : Space), ‖v x‖ ≤ M
  have k : IntegrableOn (fun x : Space => 1 / ‖x‖ ^ 2) (Metric.ball 0 (R + R)) :=
    integrableOn_ball_of_norm_le_rpow (C := 1) (α := 2) (by simp) (by simp; /-> ⊢ 2 < 3 -/ norm_num)
      (.of_forall fun x => by simp) (Measurable.aestronglyMeasurable (by fun_prop))
  have := ((h.1.integrable_of_hasCompactSupport (μ := volume) h.2).convolution_integrand (.mul ℝ ℝ)
    (k.integrable_indicator measurableSet_ball)).bdd_mul (f := fun w => v w.1) (c := M)
    (h.1.comp continuous_fst).aestronglyMeasurable (.of_forall fun w => hM _)
  --> this : Integrable (fun x => v x.1 * ((ContinuousLinearMap.mul ℝ ℝ) (v x.2)) ((Metric.ball 0 (R + R)).indicator (fun x => 1 / ‖x‖ ^ 2) (x.1 - x.2))) (volume.prod volume)
  refine this.congr (.of_forall fun w => ?_)
  --> w : Space × Space
  --> ⊢ (fun x => v x.1 * ((ContinuousLinearMap.mul ℝ ℝ) (v x.2)) ((Metric.ball 0 (R + R)).indicator (fun x => 1 / ‖x‖ ^ 2) (x.1 - x.2))) w = … w
  by_cases h1 : R ≤ ‖w.1‖
  --> h1 : R ≤ ‖w.1‖
  · simp [hR _ h1]
  --> h1 : ¬R ≤ ‖w.1‖
  by_cases h2 : R ≤ ‖w.2‖
  --> h2 : R ≤ ‖w.2‖
  · simp [hR _ h2]
  --> h2 : ¬R ≤ ‖w.2‖
  have : w.1 - w.2 ∈ Metric.ball 0 (R + R) := mem_ball_zero_iff.2 (by linarith [norm_sub_le w.1 w.2])
  simp only [indicator_of_mem this, ContinuousLinearMap.mul_apply']; /-> ⊢ v w.1 * (v w.2 * (1 / ‖w.1 - w.2‖ ^ 2)) = v w.1 * v w.2 / ‖w.1 - w.2‖ ^ 2 -/ ring

lemma Nice.sq_int {v A : Space → ℝ} (h : Nice v) (hA : LocallyIntegrable A) :
    Integrable fun p => A p * v p ^ 2 :=
  hA.integrable_smul_right_of_hasCompactSupport (g := fun p => v p ^ 2) (h.1.pow 2)
    (h.2.comp_left (g := fun x => x ^ 2) (by simp))

/-- The Schur test with the weight `h`, which may change its sign along with the kernel. -/
theorem schur {k : Space → Space → ℝ} {h A v : Space → ℝ} (km : Measurable fun w : Space × Space => k w.1 w.2)
    (hm : Measurable h) (ks : ∀ p q, k p q = k q p) (kp : ∀ p q, q ≠ p → 0 ≤ k p q * h p * h q)
    (h0 : ∀ᵐ p, h p ≠ 0) (hA : LocallyIntegrable A)
    (row : ∀ p, h p ≠ 0 → Integrable (fun q => k p q * h q) ∧ ∫ q, k p q * h q = A p * h p) (hv : Nice v)
    (vi : Integrable (fun w : Space × Space => k w.1 w.2 * v w.1 * v w.2) (volume.prod volume)) :
    ∫ w : Space × Space, k w.1 w.2 * v w.1 * v w.2 ∂volume.prod volume ≤ ∫ p, A p * v p ^ 2 := by
  have vm := hv.1.measurable
  --> vm : Measurable v
  set G : Space × Space → ℝ := fun w => k w.1 w.2 * h w.2 * (v w.1 ^ 2 / h w.1) with hG
  have r1 : ∀ᵐ p, ∫ q, G (p, q) = A p * v p ^ 2 := h0.mono fun p hp => by
    --> p : Space;  hp : h p ≠ 0  ⊢ ∫ (q : Space), G (p, q) = A p * v p ^ 2
    simp only [hG]; rw [integral_mul_const, (row p hp).2]; /-> ⊢ A p * h p * (v p ^ 2 / h p) = A p * v p ^ 2 -/ field_simp
  have Gi : Integrable G (volume.prod volume) := by
    rw [integrable_prod_iff (Measurable.aestronglyMeasurable (by fun_prop))]
    --> ⊢ (∀ᵐ (x : Space), Integrable (fun y => G (x, y)) volume) ∧ Integrable (fun x => ∫ (y : Space), ‖G (x, y)‖) volume
    refine ⟨h0.mono fun p hp => (row p hp).1.mul_const (v p ^ 2 / h p), (hv.sq_int hA).congr ?_⟩
    --> ⊢ (fun p => A p * v p ^ 2) =ᵐ[volume] fun x => ∫ (y : Space), ‖G (x, y)‖
    filter_upwards [h0, r1] with p hp e
    --> p : Space;  hp : h p ≠ 0;  e : ∫ (q : Space), G (p, q) = A p * v p ^ 2
    --> ⊢ A p * v p ^ 2 = ∫ (y : Space), ‖G (p, y)‖
    rw [← e]; apply integral_congr_ae
    --> ⊢ (fun a => G (p, a)) =ᵐ[volume] fun a => ‖G (p, a)‖
    filter_upwards [volume.ae_ne p] with q hq
    --> q : Space;  hq : q ≠ p  ⊢ G (p, q) = ‖G (p, q)‖
    refine (norm_of_nonneg ((mul_nonneg (kp p q hq) (sq_nonneg (v p / h p))).trans_eq ?_)).symm
    --> ⊢ k p q * h p * h q * (v p / h p) ^ 2 = G (p, q)
    simp only [hG]; /-> ⊢ k p q * h p * h q * (v p / h p) ^ 2 = k p q * h q * (v p ^ 2 / h p) -/ field_simp
  have Gs : Integrable (fun w : Space × Space => G w.swap) (volume.prod volume) := Gi.swap
  have e : ∫ w, (G w + G w.swap) / 2 ∂volume.prod volume = ∫ p, A p * v p ^ 2 := by
    rw [integral_div, integral_add Gi Gs, integral_prod_swap, integral_prod _ Gi, integral_congr_ae r1]; /-> ⊢ ((∫ (a : Space), A a * v a ^ 2) + ∫ (a : Space), A a * v a ^ 2) / 2 = ∫ (p : Space), A p * v p ^ 2 -/ ring
  rw [← e]
  --> ⊢ … ≤ ∫ (w : Space × Space), (G w + G w.swap) / 2 ∂volume.prod volume
  apply integral_mono_ae vi ((Gi.add Gs).div_const 2)
  --> ⊢ (fun w => k w.1 w.2 * v w.1 * v w.2) ≤ᵐ[volume.prod volume] fun x => (G + fun w => G w.swap) x / 2
  have ne : ∀ᵐ w : Space × Space ∂volume.prod volume, w.2 ≠ w.1 :=
    (Measure.ae_prod_iff_ae_ae (measurableSet_eq_fun measurable_snd measurable_fst).compl).2
      (.of_forall fun p => volume.ae_ne p)
  filter_upwards [ne, Measure.quasiMeasurePreserving_fst.ae h0, Measure.quasiMeasurePreserving_snd.ae h0]
    with w hw h1 h2
  --> w : Space × Space;  hw : w.2 ≠ w.1;  h1 : h w.1 ≠ 0;  h2 : h w.2 ≠ 0
  --> ⊢ k w.1 w.2 * v w.1 * v w.2 ≤ (G + fun w => G w.swap) w / 2
  rw [← sub_nonneg]
  --> ⊢ 0 ≤ (G + fun w => G w.swap) w / 2 - k w.1 w.2 * v w.1 * v w.2
  refine (mul_nonneg (kp _ _ hw) (by positivity : 0 ≤ (v w.1 / h w.1 - v w.2 / h w.2) ^ 2 / 2)).trans_eq ?_
  --> ⊢ k w.1 w.2 * h w.1 * h w.2 * ((v w.1 / h w.1 - v w.2 / h w.2) ^ 2 / 2) = …
  simp only [hG, Pi.add_apply, Prod.swap, ks w.2 w.1]; field_simp; /-> ⊢ k w.1 w.2 * (h w.2 * v w.1 - h w.1 * v w.2) ^ 2 = k w.1 w.2 * (h w.2 ^ 2 * v w.1 ^ 2 + h w.1 ^ 2 * v w.2 ^ 2 - h w.1 * h w.2 * v w.1 * v w.2 * 2) -/ ring

def Dom0 (A : Space → ℝ) : Prop := LocallyIntegrable A ∧ ∀ v, Nice v → VV v ≤ ∫ p, A p * v p ^ 2
def Dom1 (A : Space → ℝ) : Prop :=
  LocallyIntegrable A ∧ ∀ v, Nice v → (∀ p, v (-p) = -v p) → VV v ≤ ∫ p, A p * v p ^ 2

lemma loc_int {a : ℝ → ℝ} (am : Measurable a) {b : ℝ → ℝ} (bc : Continuous b) (h : ∀ r, 0 < r → |a r| ≤ b r) :
    LocallyIntegrable fun p : Space => 2 * π * a ‖p‖ :=
  LocallyIntegrable.smul (f := fun p : Space => a ‖p‖) ((bc.comp continuous_norm).locallyIntegrable.mono
    (am.comp measurable_norm).aestronglyMeasurable
    ((volume.ae_ne 0).mono fun _ hp => (h _ (norm_pos_iff.2 hp)).trans (le_abs_self _))) (2 * π)

lemma K_meas {f : ℝ → ℝ} (h : Measurable f) : Measurable (K0 f) ∧ Measurable (K1 f) :=
  ⟨(StronglyMeasurable.integral_prod_right' (f := fun w : ℝ × ℝ => Q0 w.1 w.2 * f w.2)
    (Measurable.stronglyMeasurable (by unfold Q0; fun_prop))).measurable,
   (StronglyMeasurable.integral_prod_right' (f := fun w : ℝ × ℝ => Q1 w.1 w.2 * f w.2)
    (Measurable.stronglyMeasurable (by unfold Q1 Q0; fun_prop))).measurable⟩

/-- A positive radial weight. -/
def Weight (f : ℝ → ℝ) : Prop :=
  (∃ M, Tame f M) ∧ ∃ b : ℝ → ℝ, Continuous b ∧ ∀ r, 0 < r → 0 < f r ∧ (f r)⁻¹ ≤ b r

lemma ratio_le {k f b C : ℝ} (hk : |k| ≤ C) (h : 0 < f ∧ f⁻¹ ≤ b) : |k / f| ≤ C * b := by
  rw [abs_div, abs_of_pos h.1]
  --> ⊢ |k| / f ≤ C * b
  exact mul_le_mul hk h.2 (inv_pos.2 h.1).le ((abs_nonneg _).trans hk)

theorem Weight.dom0 {f : ℝ → ℝ} (w : Weight f) : Dom0 fun p => 2 * π * (K0 f ‖p‖ / f ‖p‖) := by
  obtain ⟨⟨M, hf⟩, b, bc, hb⟩ := w
  --> M : ℝ;  hf : Tame f M;  b : ℝ → ℝ;  bc : Continuous b
  --> hb : ∀ (r : ℝ), 0 < r → 0 < f r ∧ (f r)⁻¹ ≤ b r
  have fm := hf.1
  --> fm : Measurable f
  have hA := loc_int (a := fun r => K0 f r / f r) ((K_meas fm).1.div fm) (b := fun r => M * (π ^ 2 / 2) * b r)
    (by fun_prop) fun r hr => ratio_le ((kernel0 hr).bound hf) (hb r hr)
  --> hA : LocallyIntegrable (fun p => 2 * π * (K0 f ‖p‖ / f ‖p‖)) volume
  refine ⟨hA, fun v hv => ?_⟩
  --> v : Space → ℝ;  hv : Nice v
  --> ⊢ VV v ≤ ∫ (p : Space), (fun p => 2 * π * (K0 f ‖p‖ / f ‖p‖)) p * v p ^ 2
  have nn : ∀ p : Space, 0 ≤ f ‖p‖ / ‖p‖ := fun p => by
    --> p : Space  ⊢ 0 ≤ f ‖p‖ / ‖p‖
    by_cases hp : p = 0
    --> hp : p = 0
    · simp [hp]
    --> hp : ¬p = 0
    · exact div_nonneg (hb _ (norm_pos_iff.2 hp)).1.le (norm_nonneg _)
  refine le_of_eq_of_le ?_ (schur (k := fun p q => 1 / ‖p - q‖ ^ 2) (h := fun q => f ‖q‖ / ‖q‖) (by fun_prop)
    (by fun_prop) (fun p q => by rw [norm_sub_rev]) (fun p q _ => by have := nn p; have := nn q; /-> p q : Space;  x✝ : q ≠ p;  this✝ : 0 ≤ f ‖p‖ / ‖p‖;  this : 0 ≤ f ‖q‖ / ‖q‖  ⊢ 0 ≤ 1 / ‖p - q‖ ^ 2 * (f ‖p‖ / ‖p‖) * (f ‖q‖ / ‖q‖) -/ positivity)
    ((volume.ae_ne 0).mono fun p hp => (div_pos (hb _ (norm_pos_iff.2 hp)).1 (norm_pos_iff.2 hp)).ne') hA
    (fun p h => ?_) hv (hv.int.congr (.of_forall fun w => by ring)))
  --> ⊢ VV v = ∫ (w : Space × Space), 1 / ‖w.1 - w.2‖ ^ 2 * v w.1 * v w.2 ∂volume.prod volume
  · exact integral_congr_ae (.of_forall fun w => by ring)
  --> p : Space;  h : f ‖p‖ / ‖p‖ ≠ 0
  --> ⊢ Integrable (fun q => 1 / ‖p - q‖ ^ 2 * (f ‖q‖ / ‖q‖)) volume ∧ ∫ (q : Space), 1 / ‖p - q‖ ^ 2 * (f ‖q‖ / ‖q‖) = 2 * π * (K0 f ‖p‖ / f ‖p‖) * (f ‖p‖ / ‖p‖)
  · have hp : p ≠ 0 := by rintro rfl; /-> h : f ‖0‖ / ‖0‖ ≠ 0  ⊢ False -/ simp at h
    simp only [one_div_mul_eq_div]
    --> ⊢ Integrable (fun q => f ‖q‖ / ‖q‖ / ‖p - q‖ ^ 2) volume ∧ ∫ (q : Space), f ‖q‖ / ‖q‖ / ‖p - q‖ ^ 2 = …
    refine ⟨(coul0 hf hp).1, (coul0 hf hp).2.trans ?_⟩
    --> ⊢ 2 * π * K0 f ‖p‖ / ‖p‖ = 2 * π * (K0 f ‖p‖ / f ‖p‖) * (f ‖p‖ / ‖p‖)
    have := (hb _ (norm_pos_iff.2 hp)).1
    --> this : 0 < f ‖p‖
    field_simp

def flip (i : Fin 3) : Space ≃ₗᵢ[ℝ] Space :=
  LinearIsometryEquiv.piLpCongrRight 2 fun j => if j = i then .neg ℝ else .refl ℝ ℝ

lemma flip_apply (i j : Fin 3) (p : Space) : flip i p j = if j = i then -p j else p j := by
  by_cases h : j = i <;> simp [flip, h]

lemma flip_flip (i : Fin 3) (p : Space) : flip i (flip i p) = p := by
  ext j; by_cases h : j = i <;> simp [flip_apply, h]

lemma flip_comm (i j : Fin 3) (p : Space) : flip i (flip j p) = flip j (flip i p) := by
  ext k; simp only [flip_apply]; split_ifs <;> rfl

lemma norm_sq (p : Space) : ‖p‖ ^ 2 = p 0 ^ 2 + p 1 ^ 2 + p 2 ^ 2 := by
  simp [EuclideanSpace.norm_sq_eq, Fin.sum_univ_three]

lemma flip_dist (i : Fin 3) (p q : Space) : ‖p - flip i q‖ ^ 2 = ‖p - q‖ ^ 2 + 4 * (p i * q i) := by
  simp only [norm_sq, PiLp.sub_apply, flip_apply]
  --> ⊢ (p.ofLp 0 - if 0 = i then -q.ofLp 0 else q.ofLp 0) ^ 2 + (p.ofLp 1 - if 1 = i then -q.ofLp 1 else q.ofLp 1) ^ 2 + (p.ofLp 2 - if 2 = i then -q.ofLp 2 else q.ofLp 2) ^ 2 = (p.ofLp 0 - q.ofLp 0) ^ 2 + (p.ofLp 1 - q.ofLp 1) ^ 2 + (p.ofLp 2 - q.ofLp 2) ^ 2 + 4 * (p.ofLp i * q.ofLp i)
  fin_cases i <;> simp <;> ring

lemma ae_coord (i : Fin 3) : ∀ᵐ p : Space, p i ≠ 0 :=
  (PiLp.volume_preserving_ofLp (Fin 3)).quasiMeasurePreserving.ae
    (Measure.ae_eval_ne (fun _ : Fin 3 => (volume : Measure ℝ)) i 0)

/-- The Schur test on a half space, for a function that is odd in one coordinate. -/
lemma schur_odd {f : ℝ → ℝ} {M : ℝ} (hf : Tame f M) (fp : ∀ r, 0 < r → 0 < f r)
    (hA : LocallyIntegrable fun p : Space => 2 * π * (K1 f ‖p‖ / f ‖p‖)) (i : Fin 3) {v : Space → ℝ}
    (hv : Nice v) (odd : ∀ p, v (flip i p) = -v p) :
    VV v ≤ ∫ p, 2 * π * (K1 f ‖p‖ / f ‖p‖) * v p ^ 2 := by
  have fm := hf.1
  --> fm : Measurable f
  have Rc := (flip i).continuous
  --> Rc : Continuous ⇑(flip i)
  have nn : ∀ p : Space, 0 ≤ f ‖p‖ / ‖p‖ ^ 2 := fun p => by
    --> p : Space  ⊢ 0 ≤ f ‖p‖ / ‖p‖ ^ 2
    by_cases hp : p = 0
    --> hp : p = 0
    · simp [hp]
    --> hp : ¬p = 0
    · exact div_nonneg (fp _ (norm_pos_iff.2 hp)).le (sq_nonneg _)
  set k : Space → Space → ℝ := fun p q => 2 * (p i * q i) / (‖p - q‖ ^ 2 * ‖p - flip i q‖ ^ 2) with hk
  have ke : ∀ p, ∀ᵐ q, k p q = (1 / ‖p - q‖ ^ 2 - 1 / ‖p - flip i q‖ ^ 2) / 2 := fun p => by
    --> p : Space  ⊢ ∀ᵐ (q : Space), k p q = (1 / ‖p - q‖ ^ 2 - 1 / ‖p - (flip i) q‖ ^ 2) / 2
    filter_upwards [volume.ae_ne p, (flip i).measurePreserving.quasiMeasurePreserving.ae (volume.ae_ne p)] with q h1 h2
    --> q : Space;  h1 : q ≠ p;  h2 : (flip i) q ≠ p
    have a := norm_sub_pos_iff.2 h1.symm
    --> a : 0 < ‖p - q‖
    have b := norm_sub_pos_iff.2 h2.symm
    --> b : 0 < ‖p - (flip i) q‖
    simp only [hk]; field_simp; /-> ⊢ 2 ^ 2 * p.ofLp i * q.ofLp i = ‖p - (flip i) q‖ ^ 2 - ‖p - q‖ ^ 2 -/ linarith [flip_dist i p q]
  have mp := (MeasurePreserving.id (volume : Measure Space)).prod (flip i).measurePreserving
  --> mp : MeasurePreserving (Prod.map id ⇑(flip i)) (volume.prod volume) (volume.prod volume)
  have me : MeasurableEmbedding (Prod.map (id : Space → Space) (flip i)) :=
    MeasurableEmbedding.id.prodMap (flip i).toHomeomorph.measurableEmbedding
  have i2 := mp.integrable_comp_of_integrable hv.int
  --> i2 : Integrable ((fun w => v w.1 * v w.2 / ‖w.1 - w.2‖ ^ 2) ∘ Prod.map id ⇑(flip i)) (volume.prod volume)
  have e2 := mp.integral_comp me fun w : Space × Space => v w.1 * v w.2 / ‖w.1 - w.2‖ ^ 2
  --> e2 : ∫ (x : Space × Space), v (Prod.map id (⇑(flip i)) x).1 * v (Prod.map id (⇑(flip i)) x).2 / ‖(Prod.map id (⇑(flip i)) x).1 - (Prod.map id (⇑(flip i)) x).2‖ ^ 2 ∂volume.prod volume = ∫ (y : Space × Space), v y.1 * v y.2 / ‖y.1 - y.2‖ ^ 2 ∂volume.prod volume
  simp only [Function.comp_def, Prod.map, id] at i2 e2
  --> i2 : Integrable (fun x => v x.1 * v ((flip i) x.2) / ‖x.1 - (flip i) x.2‖ ^ 2) (volume.prod volume)
  --> e2 : ∫ (x : Space × Space), v x.1 * v ((flip i) x.2) / ‖x.1 - (flip i) x.2‖ ^ 2 ∂volume.prod volume = …
  have ae : ∀ᵐ w : Space × Space ∂volume.prod volume,
      (v w.1 * v w.2 / ‖w.1 - w.2‖ ^ 2 + v w.1 * v (flip i w.2) / ‖w.1 - flip i w.2‖ ^ 2) / 2 =
        k w.1 w.2 * v w.1 * v w.2 := by
    have vm := hv.1.measurable
    --> vm : Measurable v
    rw [Measure.ae_prod_iff_ae_ae (measurableSet_eq_fun (by fun_prop) (by fun_prop))]
    --> ⊢ ∀ᵐ (x : Space) (y : Space), (v (x, y).1 * v (x, y).2 / ‖(x, y).1 - (x, y).2‖ ^ 2 + v (x, y).1 * v ((flip i) (x, y).2) / ‖(x, y).1 - (flip i) (x, y).2‖ ^ 2) / 2 = k (x, y).1 (x, y).2 * v (x, y).1 * v (x, y).2
    exact .of_forall fun p => (ke p).mono fun q h => by simp only [h, odd]; /-> p q : Space;  h : k p q = (1 / ‖p - q‖ ^ 2 - 1 / ‖p - (flip i) q‖ ^ 2) / 2  ⊢ (v p * v q / ‖p - q‖ ^ 2 + v p * -v q / ‖p - (flip i) q‖ ^ 2) / 2 = (1 / ‖p - q‖ ^ 2 - 1 / ‖p - (flip i) q‖ ^ 2) / 2 * v p * v q -/ ring
  refine le_of_eq_of_le ?_ (schur (k := k) (h := fun q => f ‖q‖ / ‖q‖ ^ 2 * q i) (by fun_prop)
    (by fun_prop) (fun p q => ?_) (fun p q _ => ?_) ?_ hA (fun p h => ?_) hv (((hv.int.add i2).div_const 2).congr ae))
  --> ⊢ VV v = ∫ (w : Space × Space), k w.1 w.2 * v w.1 * v w.2 ∂volume.prod volume
  · rw [← integral_congr_ae ae, integral_div, integral_add hv.int i2, e2, VV]; /-> ⊢ ∫ (w : Space × Space), v w.1 * v w.2 / ‖w.1 - w.2‖ ^ 2 ∂volume.prod volume = (∫ (a : Space × Space), v a.1 * v a.2 / ‖a.1 - a.2‖ ^ 2 ∂volume.prod volume + ∫ (y : Space × Space), v y.1 * v y.2 / ‖y.1 - y.2‖ ^ 2 ∂volume.prod volume) / 2 -/ ring
  --> p q : Space  ⊢ k p q = k q p
  · simp only [hk, flip_dist, norm_sub_rev p q, mul_comm (p i)]
  --> p q : Space;  x✝ : q ≠ p  ⊢ 0 ≤ k p q * (f ‖p‖ / ‖p‖ ^ 2 * p.ofLp i) * (f ‖q‖ / ‖q‖ ^ 2 * q.ofLp i)
  · have := nn p; have := nn q
    --> this✝ : 0 ≤ f ‖p‖ / ‖p‖ ^ 2;  this : 0 ≤ f ‖q‖ / ‖q‖ ^ 2
    refine (by positivity : 0 ≤ 2 * (p i * q i) ^ 2 / (‖p - q‖ ^ 2 * ‖p - flip i q‖ ^ 2) *
      (f ‖p‖ / ‖p‖ ^ 2) * (f ‖q‖ / ‖q‖ ^ 2)).trans_eq ?_
    --> ⊢ 2 * (p.ofLp i * q.ofLp i) ^ 2 / (‖p - q‖ ^ 2 * ‖p - (flip i) q‖ ^ 2) * (f ‖p‖ / ‖p‖ ^ 2) * (f ‖q‖ / ‖q‖ ^ 2) = …
    simp only [hk]; /-> ⊢ … = 2 * (p.ofLp i * q.ofLp i) / (‖p - q‖ ^ 2 * ‖p - (flip i) q‖ ^ 2) * (f ‖p‖ / ‖p‖ ^ 2 * p.ofLp i) * (f ‖q‖ / ‖q‖ ^ 2 * q.ofLp i) -/ ring
  --> ⊢ ∀ᵐ (p : Space), f ‖p‖ / ‖p‖ ^ 2 * p.ofLp i ≠ 0
  · filter_upwards [ae_coord i, volume.ae_ne 0] with p h hp
    --> p : Space;  h : p.ofLp i ≠ 0;  hp : p ≠ 0
    have := norm_pos_iff.2 hp
    --> this : 0 < ‖p‖
    have := fp _ this
    --> this : 0 < f ‖p‖
    positivity
  --> p : Space;  h : f ‖p‖ / ‖p‖ ^ 2 * p.ofLp i ≠ 0
  --> ⊢ Integrable (fun q => k p q * (f ‖q‖ / ‖q‖ ^ 2 * q.ofLp i)) volume ∧ ∫ (q : Space), k p q * (f ‖q‖ / ‖q‖ ^ 2 * q.ofLp i) = 2 * π * (K1 f ‖p‖ / f ‖p‖) * (f ‖p‖ / ‖p‖ ^ 2 * p.ofLp i)
  · have hp : p ≠ 0 := by rintro rfl; /-> h : f ‖0‖ / ‖0‖ ^ 2 * WithLp.ofLp 0 i ≠ 0  ⊢ False -/ simp at h
    obtain ⟨c1, c2⟩ := coul1 hf hp (EuclideanSpace.single i 1)
    --> c1 : Integrable (fun q => f ‖q‖ / ‖q‖ ^ 2 * inner ℝ (EuclideanSpace.single i 1) q / ‖p - q‖ ^ 2) volume
    --> c2 : ∫ (q : Space), f ‖q‖ / ‖q‖ ^ 2 * inner ℝ (EuclideanSpace.single i 1) q / ‖p - q‖ ^ 2 = 2 * π * K1 f ‖p‖ / ‖p‖ ^ 2 * inner ℝ (EuclideanSpace.single i 1) p
    simp only [EuclideanSpace.inner_single_left, map_one, one_mul] at c1 c2
    --> c1 : Integrable (fun q => f ‖q‖ / ‖q‖ ^ 2 * q.ofLp i / ‖p - q‖ ^ 2) volume
    --> c2 : ∫ (q : Space), f ‖q‖ / ‖q‖ ^ 2 * q.ofLp i / ‖p - q‖ ^ 2 = 2 * π * K1 f ‖p‖ / ‖p‖ ^ 2 * p.ofLp i
    have d1 := (flip i).measurePreserving.integrable_comp_of_integrable c1
    --> d1 : Integrable ((fun q => f ‖q‖ / ‖q‖ ^ 2 * q.ofLp i / ‖p - q‖ ^ 2) ∘ ⇑(flip i)) volume
    have d2 := (flip i).measurePreserving.integral_comp (flip i).toHomeomorph.measurableEmbedding
      fun q : Space => f ‖q‖ / ‖q‖ ^ 2 * q i / ‖p - q‖ ^ 2
    --> d2 : ∫ (x : Space), f ‖(flip i) x‖ / ‖(flip i) x‖ ^ 2 * ((flip i) x).ofLp i / ‖p - (flip i) x‖ ^ 2 ∂volume = ∫ (y : Space), f ‖y‖ / ‖y‖ ^ 2 * y.ofLp i / ‖p - y‖ ^ 2 ∂volume
    simp only [Function.comp_def] at d1
    --> d1 : Integrable (fun x => f ‖(flip i) x‖ / ‖(flip i) x‖ ^ 2 * ((flip i) x).ofLp i / ‖p - (flip i) x‖ ^ 2) volume
    have ae : ∀ᵐ q : Space, (f ‖q‖ / ‖q‖ ^ 2 * q i / ‖p - q‖ ^ 2 +
        f ‖flip i q‖ / ‖flip i q‖ ^ 2 * flip i q i / ‖p - flip i q‖ ^ 2) / 2 = k p q * (f ‖q‖ / ‖q‖ ^ 2 * q i) :=
      (ke p).mono fun q h => by rw [h, (flip i).norm_map, flip_apply, if_pos rfl]; /-> q : Space;  h : k p q = (1 / ‖p - q‖ ^ 2 - 1 / ‖p - (flip i) q‖ ^ 2) / 2  ⊢ (f ‖q‖ / ‖q‖ ^ 2 * q.ofLp i / ‖p - q‖ ^ 2 + f ‖q‖ / ‖q‖ ^ 2 * -q.ofLp i / ‖p - (flip i) q‖ ^ 2) / 2 = (1 / ‖p - q‖ ^ 2 - 1 / ‖p - (flip i) q‖ ^ 2) / 2 * (f ‖q‖ / ‖q‖ ^ 2 * q.ofLp i) -/ ring
    refine ⟨((c1.add d1).div_const 2).congr ae, ?_⟩
    --> ⊢ ∫ (q : Space), k p q * (f ‖q‖ / ‖q‖ ^ 2 * q.ofLp i) = 2 * π * (K1 f ‖p‖ / f ‖p‖) * (f ‖p‖ / ‖p‖ ^ 2 * p.ofLp i)
    rw [← integral_congr_ae ae, integral_div, integral_add c1 d1, d2, c2]
    --> ⊢ (2 * π * K1 f ‖p‖ / ‖p‖ ^ 2 * p.ofLp i + 2 * π * K1 f ‖p‖ / ‖p‖ ^ 2 * p.ofLp i) / 2 = …
    have := fp _ (norm_pos_iff.2 hp)
    --> this : 0 < f ‖p‖
    field_simp; /-> ⊢ K1 f ‖p‖ * p.ofLp i * (1 + 1) = 2 * K1 f ‖p‖ * p.ofLp i -/ ring

/-- The even (`s = 1`) or odd (`s = -1`) part of `v` under `R`. -/
def part (R : Space ≃ₗᵢ[ℝ] Space) (s : ℝ) (v : Space → ℝ) (p : Space) : ℝ := (v p + s * v (R p)) / 2

lemma Nice.comp {v : Space → ℝ} (h : Nice v) (R : Space ≃ₗᵢ[ℝ] Space) : Nice fun p => v (R p) :=
  ⟨h.1.comp R.continuous, h.2.comp_homeomorph R.toHomeomorph⟩

lemma Nice.part {v : Space → ℝ} (h : Nice v) (R : Space ≃ₗᵢ[ℝ] Space) (s : ℝ) : Nice (part R s v) :=
  ⟨(h.1.add ((h.comp R).1.const_mul s)).div_const 2,
    h.2.comp₂_left (m := fun a b => (a + s * b) / 2) (h.comp R).2 (by simp)⟩

lemma VV_split {v : Space → ℝ} (h : Nice v) (R : Space ≃ₗᵢ[ℝ] Space) :
    VV v = VV (part R 1 v) + VV (part R (-1) v) := by
  have e : VV (fun p => v (R p)) = VV v := by
    have := (R.measurePreserving.prod R.measurePreserving).integral_comp
      (R.toHomeomorph.measurableEmbedding.prodMap R.toHomeomorph.measurableEmbedding)
      fun w : Space × Space => v w.1 * v w.2 / ‖w.1 - w.2‖ ^ 2
    --> this : ∫ (x : Space × Space), v (Prod.map (⇑R) (⇑R) x).1 * v (Prod.map (⇑R) (⇑R) x).2 / ‖(Prod.map (⇑R) (⇑R) x).1 - (Prod.map (⇑R) (⇑R) x).2‖ ^ 2 ∂volume.prod volume = ∫ (y : Space × Space), v y.1 * v y.2 / ‖y.1 - y.2‖ ^ 2 ∂volume.prod volume
    simpa only [VV, Prod.map, ← R.map_sub, R.norm_map] using this
  rw [show VV v = (VV v + VV fun p => v (R p)) / 2 by linarith]
  --> ⊢ (VV v + VV fun p => v (R p)) / 2 = VV (part R 1 v) + VV (part R (-1) v)
  unfold VV
  --> ⊢ (∫ (w : Space × Space), v w.1 * v w.2 / ‖w.1 - w.2‖ ^ 2 ∂volume.prod volume + ∫ (w : Space × Space), (fun p => v (R p)) w.1 * (fun p => v (R p)) w.2 / ‖w.1 - w.2‖ ^ 2 ∂volume.prod volume) / 2 = ∫ (w : Space × Space), part R 1 v w.1 * part R 1 v w.2 / ‖w.1 - w.2‖ ^ 2 ∂volume.prod volume + ∫ (w : Space × Space), part R (-1) v w.1 * part R (-1) v w.2 / ‖w.1 - w.2‖ ^ 2 ∂volume.prod volume
  rw [← integral_add h.int (h.comp R).int, ← integral_add (h.part R 1).int (h.part R (-1)).int, ← integral_div]
  --> ⊢ ∫ (a : Space × Space), (v a.1 * v a.2 / ‖a.1 - a.2‖ ^ 2 + v (R a.1) * v (R a.2) / ‖a.1 - a.2‖ ^ 2) / 2 ∂volume.prod volume = ∫ (a : Space × Space), part R 1 v a.1 * part R 1 v a.2 / ‖a.1 - a.2‖ ^ 2 + part R (-1) v a.1 * part R (-1) v a.2 / ‖a.1 - a.2‖ ^ 2 ∂volume.prod volume
  exact integral_congr_ae (.of_forall fun w => by simp only [part]; /-> w : Space × Space  ⊢ (v w.1 * v w.2 / ‖w.1 - w.2‖ ^ 2 + v (R w.1) * v (R w.2) / ‖w.1 - w.2‖ ^ 2) / 2 = (v w.1 + 1 * v (R w.1)) / 2 * ((v w.2 + 1 * v (R w.2)) / 2) / ‖w.1 - w.2‖ ^ 2 + (v w.1 + -1 * v (R w.1)) / 2 * ((v w.2 + -1 * v (R w.2)) / 2) / ‖w.1 - w.2‖ ^ 2 -/ ring)

lemma sq_split {v A : Space → ℝ} (h : Nice v) (R : Space ≃ₗᵢ[ℝ] Space) (hA : LocallyIntegrable A)
    (inv : ∀ p, A (R p) = A p) :
    ∫ p, A p * v p ^ 2 = (∫ p, A p * part R 1 v p ^ 2) + ∫ p, A p * part R (-1) v p ^ 2 := by
  have e := R.measurePreserving.integral_comp R.toHomeomorph.measurableEmbedding fun p => A p * v p ^ 2
  --> e : ∫ (x : Space), A (R x) * v (R x) ^ 2 ∂volume = ∫ (y : Space), A y * v y ^ 2 ∂volume
  simp only [inv] at e
  --> e : ∫ (x : Space), A x * v (R x) ^ 2 ∂volume = ∫ (y : Space), A y * v y ^ 2 ∂volume
  have : (∫ p, A p * part R 1 v p ^ 2) + ∫ p, A p * part R (-1) v p ^ 2 =
      ((∫ p, A p * v p ^ 2) + ∫ p, A p * v (R p) ^ 2) / 2 := by
    rw [← integral_add (h.sq_int hA) ((h.comp R).sq_int hA),
      ← integral_add ((h.part R 1).sq_int hA) ((h.part R (-1)).sq_int hA), ← integral_div]
    --> ⊢ ∫ (a : Space), A a * part R 1 v a ^ 2 + A a * part R (-1) v a ^ 2 = ∫ (a : Space), (A a * v a ^ 2 + A a * v (R a) ^ 2) / 2
    exact integral_congr_ae (.of_forall fun w => by simp only [part]; /-> w : Space  ⊢ A w * ((v w + 1 * v (R w)) / 2) ^ 2 + A w * ((v w + -1 * v (R w)) / 2) ^ 2 = (A w * v w ^ 2 + A w * v (R w) ^ 2) / 2 -/ ring)
  linarith

lemma le_of_parts {v A : Space → ℝ} (h : Nice v) (R : Space ≃ₗᵢ[ℝ] Space) (hA : LocallyIntegrable A)
    (inv : ∀ p, A (R p) = A p) (h1 : VV (part R 1 v) ≤ ∫ p, A p * part R 1 v p ^ 2)
    (h2 : VV (part R (-1) v) ≤ ∫ p, A p * part R (-1) v p ^ 2) : VV v ≤ ∫ p, A p * v p ^ 2 := by
  linarith [VV_split h R, sq_split h R hA inv]

theorem Weight.dom1 {f : ℝ → ℝ} (w : Weight f) : Dom1 fun p => 2 * π * (K1 f ‖p‖ / f ‖p‖) := by
  obtain ⟨⟨M, hf⟩, b, bc, hb⟩ := w
  --> M : ℝ;  hf : Tame f M;  b : ℝ → ℝ;  bc : Continuous b
  --> hb : ∀ (r : ℝ), 0 < r → 0 < f r ∧ (f r)⁻¹ ≤ b r
  have hA := loc_int (a := fun r => K1 f r / f r) ((K_meas hf.1).2.div hf.1) (b := fun r => M * 2 * b r)
    (by fun_prop) fun r hr => ratio_le ((kernel1 hr).bound hf) (hb r hr)
  --> hA : LocallyIntegrable (fun p => 2 * π * (K1 f ‖p‖ / f ‖p‖)) volume
  refine ⟨hA, fun v hv odd => ?_⟩
  --> v : Space → ℝ;  hv : Nice v;  odd : ∀ (p : Space), v (-p) = -v p
  --> ⊢ VV v ≤ ∫ (p : Space), (fun p => 2 * π * (K1 f ‖p‖ / f ‖p‖)) p * v p ^ 2
  have key := @schur_odd f M hf (fun r hr => (hb r hr).1) hA
  --> key : ∀ (i : Fin 3) {v : Space → ℝ}, Nice v → (∀ (p : Space), v ((flip i) p) = -v p) → VV v ≤ ∫ (p : Space), 2 * π * (K1 f ‖p‖ / f ‖p‖) * v p ^ 2
  have o : ∀ i w p, part (flip i) (-1) w (flip i p) = -part (flip i) (-1) w p := fun i w p => by
    --> i : Fin 3;  w : Space → ℝ;  p : Space  ⊢ part (flip i) (-1) w ((flip i) p) = -part (flip i) (-1) w p
    simp only [part, flip_flip]; /-> ⊢ (w ((flip i) p) + -1 * w p) / 2 = -((w p + -1 * w ((flip i) p)) / 2) -/ ring
  have h0 := hv.part (flip 0) 1
  --> h0 : Nice (part (flip 0) 1 v)
  refine le_of_parts hv (flip 0) hA (by simp) ?_ (key 0 (hv.part _ _) (o _ _))
  --> ⊢ VV (part (flip 0) 1 v) ≤ ∫ (p : Space), 2 * π * (K1 f ‖p‖ / f ‖p‖) * part (flip 0) 1 v p ^ 2
  refine le_of_parts h0 (flip 1) hA (by simp) ?_ (key 1 (h0.part _ _) (o _ _))
  --> ⊢ VV (part (flip 1) 1 (part (flip 0) 1 v)) ≤ ∫ (p : Space), 2 * π * (K1 f ‖p‖ / f ‖p‖) * part (flip 1) 1 (part (flip 0) 1 v) p ^ 2
  refine key 2 (h0.part _ _) fun p => ?_
  --> p : Space
  --> ⊢ part (flip 1) 1 (part (flip 0) 1 v) ((flip 2) p) = -part (flip 1) 1 (part (flip 0) 1 v) p
  have : flip 2 p = -flip 0 (flip 1 p) := by ext j; /-> j : Fin 3  ⊢ ((flip 2) p).ofLp j = (-(flip 0) ((flip 1) p)).ofLp j -/ fin_cases j <;> simp [flip_apply]
  simp only [part, this, map_neg, odd, flip_comm 1 0, flip_flip]; /-> ⊢ ((-v ((flip 0) ((flip 1) p)) + 1 * -v ((flip 1) p)) / 2 + 1 * ((-v ((flip 0) p) + 1 * -v p) / 2)) / 2 = -(((v p + 1 * v ((flip 0) p)) / 2 + 1 * ((v ((flip 1) p) + 1 * v ((flip 0) ((flip 1) p))) / 2)) / 2) -/ ring

lemma Weight.scale {f : ℝ → ℝ} (w : Weight f) : Weight fun r => f (r / light) := by
  obtain ⟨⟨M, hf⟩, b, bc, hb⟩ := w
  --> M : ℝ;  hf : Tame f M;  b : ℝ → ℝ;  bc : Continuous b
  --> hb : ∀ (r : ℝ), 0 < r → 0 < f r ∧ (f r)⁻¹ ≤ b r
  exact ⟨⟨_, hf.scale⟩, fun r => b (r / light), by fun_prop, fun r hr => hb _ (div_pos hr light_pos)⟩

/-! ## From the Schur test to the claim -/

def gg : ℝ := charge / light / π
def kk (p : Space) : ℝ := light / (dispersion p + light ^ 2)

lemma charge_pos : 0 < charge := by unfold charge; /-> ⊢ 0 < 92 -/ norm_num
lemma gg_pos : 0 < gg := div_pos (div_pos charge_pos light_pos) pi_pos

lemma disp_eq (p : Space) : dispersion p = light ^ 2 * En (‖p‖ / light) := by
  have hc := light_pos
  --> hc : 0 < light
  have := En_pos (‖p‖ / light)
  --> this : 0 < En (‖p‖ / light)
  rw [dispersion, sqrt_eq_iff_eq_sq (by positivity) (by positivity), mul_pow, En_sq]; field_simp; /-> ⊢ ‖p‖ ^ 2 + light ^ 2 = light ^ 2 + ‖p‖ ^ 2 -/ ring

lemma kk_eq (p : Space) : kk p * ‖p‖ = tt (‖p‖ / light) := by
  have hc := light_pos
  --> hc : 0 < light
  have := En_pos (‖p‖ / light)
  --> this : 0 < En (‖p‖ / light)
  rw [kk, tt, disp_eq]; /-> ⊢ light / (light ^ 2 * En (‖p‖ / light) + light ^ 2) * ‖p‖ = ‖p‖ / light / (En (‖p‖ / light) + 1) -/ field_simp

@[fun_prop] lemma disp_cont : Continuous dispersion := by unfold dispersion; /-> ⊢ Continuous fun p => √(light ^ 2 * ‖p‖ ^ 2 + light ^ 4) -/ fun_prop
@[fun_prop] lemma kk_cont : Continuous kk :=
  continuous_const.div (by fun_prop) fun p => by have := light_pos; unfold dispersion; /-> this : 0 < light  ⊢ √(light ^ 2 * ‖p‖ ^ 2 + light ^ 4) + light ^ 2 ≠ 0 -/ positivity
lemma disp_neg (p : Space) : dispersion (-p) = dispersion p := by simp [dispersion]

def up (u : Space → Fin 2 → ℂ) (k : Fin 4) (p : Space) : ℝ :=
  ![(u p 0).re, (u p 0).im, (u p 1).re, (u p 1).im] k
def down (u : Space → Fin 2 → ℂ) (k : Fin 4) (p : Space) : ℝ :=
  kk p * ![p 2 * up u 0 p + p 0 * up u 2 p + p 1 * up u 3 p, p 2 * up u 1 p + p 0 * up u 3 p - p 1 * up u 2 p,
    p 0 * up u 0 p - p 1 * up u 1 p - p 2 * up u 2 p, p 0 * up u 1 p + p 1 * up u 0 p - p 2 * up u 3 p] k

lemma overlap_eq (u : Space → Fin 2 → ℂ) (p q : Space) :
    overlap u p q = ∑ k, (up u k p * up u k q + down u k p * down u k q) := by
  have l : ∀ k p, down u k p = up (lower u) k p := fun k p => by
    --> k : Fin 4  ⊢ down u k p = up (_root_.lower u) k p
    have : lower u p = kk p • (pauli p).mulVec (u p) := rfl
    fin_cases k <;> simp [down, up, this, pauli, Matrix.vecHead, Matrix.vecTail] <;> ring
  simp [l, overlap, up, dotProduct, Fin.sum_univ_four]; ring

lemma one_part {A B D v : Space → ℝ} {g : ℝ} (hg : 0 ≤ g) (hA : Dom0 A) (hB : Dom1 B) (hD : Continuous D)
    (ev : ∀ p, D (-p) = D p) (hv : Nice v) :
    Integrable (fun p => (D p - g * A p) * part (.neg ℝ) 1 v p ^ 2 + (D p - g * B p) * part (.neg ℝ) (-1) v p ^ 2) ∧
    ∫ p, (D p - g * A p) * part (.neg ℝ) 1 v p ^ 2 + (D p - g * B p) * part (.neg ℝ) (-1) v p ^ 2 ≤
      (∫ p, D p * v p ^ 2) - g * VV v := by
  have key : ∀ {A w : Space → ℝ}, LocallyIntegrable A → Nice w → VV w ≤ ∫ p, A p * w p ^ 2 →
      Integrable (fun p => (D p - g * A p) * w p ^ 2) ∧
      ∫ p, (D p - g * A p) * w p ^ 2 ≤ (∫ p, D p * w p ^ 2) - g * VV w := by
    intro A w hA hw le
    --> hA✝ : Dom0 A✝;  w : Space → ℝ;  hA : LocallyIntegrable A volume;  hw : Nice w
    --> le : VV w ≤ ∫ (p : Space), A p * w p ^ 2
    have i1 := hw.sq_int hD.locallyIntegrable
    --> i1 : Integrable (fun p => D p * w p ^ 2) volume
    have i2 := (hw.sq_int hA).const_mul g
    --> i2 : Integrable (fun x => g * (A x * w x ^ 2)) volume
    simp only [sub_mul, mul_assoc]
    --> ⊢ Integrable (fun p => D p * w p ^ 2 - g * (A p * w p ^ 2)) volume ∧ ∫ (p : Space), D p * w p ^ 2 - g * (A p * w p ^ 2) ≤ …
    refine ⟨i1.sub i2, ?_⟩
    --> ⊢ ∫ (p : Space), D p * w p ^ 2 - g * (A p * w p ^ 2) ≤ (∫ (p : Space), D p * w p ^ 2) - g * VV w
    rw [integral_sub i1 i2, integral_const_mul]; /-> ⊢ (∫ (a : Space), D a * w a ^ 2) - g * ∫ (a : Space), A a * w a ^ 2 ≤ (∫ (p : Space), D p * w p ^ 2) - g * VV w -/ gcongr
  have a := key hA.1 (hv.part (.neg ℝ) 1) (hA.2 _ (hv.part _ _))
  --> a : Integrable (fun p => (D p - g * A p) * part (LinearIsometryEquiv.neg ℝ) 1 v p ^ 2) volume ∧ ∫ (p : Space), (D p - g * A p) * part (LinearIsometryEquiv.neg ℝ) 1 v p ^ 2 ≤ (∫ (p : Space), D p * part (LinearIsometryEquiv.neg ℝ) 1 v p ^ 2) - g * VV (part (LinearIsometryEquiv.neg ℝ) 1 v)
  have b := key hB.1 (hv.part (.neg ℝ) (-1)) (hB.2 _ (hv.part _ _) fun p => by simp [part]; /-> p : Space  ⊢ (v (-p) + -v p) / 2 = -((v p + -v (-p)) / 2) -/ ring)
  --> b : Integrable (fun p => (D p - g * B p) * part (LinearIsometryEquiv.neg ℝ) (-1) v p ^ 2) volume ∧ ∫ (p : Space), (D p - g * B p) * part (LinearIsometryEquiv.neg ℝ) (-1) v p ^ 2 ≤ (∫ (p : Space), D p * part (LinearIsometryEquiv.neg ℝ) (-1) v p ^ 2) - g * VV (part (LinearIsometryEquiv.neg ℝ) (-1) v)
  refine ⟨a.1.add b.1, ?_⟩
  --> ⊢ ∫ (p : Space), (D p - g * A p) * part (LinearIsometryEquiv.neg ℝ) 1 v p ^ 2 + (D p - g * B p) * part (LinearIsometryEquiv.neg ℝ) (-1) v p ^ 2 ≤ (∫ (p : Space), D p * v p ^ 2) - g * VV v
  rw [integral_add a.1 b.1, VV_split hv (.neg ℝ), sq_split hv (.neg ℝ) hD.locallyIntegrable ev]
  --> ⊢ ∫ (a : Space), (D a - g * A a) * part (LinearIsometryEquiv.neg ℝ) 1 v a ^ 2 ∂volume + ∫ (a : Space), (D a - g * B a) * part (LinearIsometryEquiv.neg ℝ) (-1) v a ^ 2 ∂volume ≤ ((∫ (p : Space), D p * …) + ∫ (p : Space), D p * …) - g * (VV (part (LinearIsometryEquiv.neg ℝ) 1 v) + VV (part (LinearIsometryEquiv.neg ℝ) (-1) v))
  linarith [a.2, b.2]

theorem claim_of_dom {A B A' B' : Space → ℝ} {b : ℝ} (hA : Dom0 A) (hB : Dom1 B) (hA' : Dom0 A') (hB' : Dom1 B')
    (h1 : ∀ p, p ≠ 0 → charge / (2 * π ^ 2) * (A p + (kk p * ‖p‖) ^ 2 * B p) ≤
      (dispersion p - light ^ 2 - b) * (1 + (kk p * ‖p‖) ^ 2))
    (h2 : ∀ p, p ≠ 0 → charge / (2 * π ^ 2) * (B' p + (kk p * ‖p‖) ^ 2 * A' p) ≤
      (dispersion p - light ^ 2 - b) * (1 + (kk p * ‖p‖) ^ 2)) : Claim b := by
  intro u hu hc
  --> u : Space → Fin 2 → ℂ;  hu : ContDiff ℝ (↑⊤) u;  hc : HasCompactSupport u
  --> ⊢ b * ∫ (p : Space), overlap u p p ≤ energy u
  have uc := hu.continuous
  --> uc : Continuous u
  have nu : ∀ k, Nice (up u k) := fun k =>
    ⟨by unfold up; /-> k : Fin 4  ⊢ Continuous fun p => ![(u p 0).re, (u p 0).im, (u p 1).re, (u p 1).im] k -/ fin_cases k <;> simp <;> fun_prop,
      hc.mono fun p hp h => hp (by fin_cases k <;> simp [up, h])⟩
  have nd : ∀ k, Nice (down u k) := fun k =>
    ⟨by have := fun k => (nu k).1; unfold down; /-> k : Fin 4;  this : ∀ (k : Fin 4), Continuous (up u k)  ⊢ Continuous fun p => kk p * ![p.ofLp 2 * up u 0 p + p.ofLp 0 * up u 2 p + p.ofLp 1 * up u 3 p, p.ofLp 2 * up u 1 p + p.ofLp 0 * up u 3 p - p.ofLp 1 * up u 2 p, p.ofLp 0 * up u 0 p - p.ofLp 1 * up u 1 p - p.ofLp 2 * up u 2 p, p.ofLp 0 * up u 1 p + p.ofLp 1 * up u 0 p - p.ofLp 2 * up u 3 p] k -/ fin_cases k <;> simp <;> fun_prop,
      hc.mono fun p hp h => hp (by fin_cases k <;> simp [down, up, h])⟩
  have hg : 0 ≤ charge / (2 * π ^ 2) := by have := charge_pos; /-> this : 0 < charge -/ positivity
  unfold energy
  --> ⊢ b * ∫ (p : Space), overlap u p p ≤ (∫ (p : Space), (dispersion p - light ^ 2) * overlap u p p) - charge / (2 * π ^ 2) * ∫ (p : Space) (q : Space), overlap u p q / ‖p - q‖ ^ 2
  generalize charge / (2 * π ^ 2) = g at *
  --> g : ℝ;  h1 : ∀ (p : Space), p ≠ 0 → g * (A p + (kk p * ‖p‖) ^ 2 * B p) ≤ …
  --> h2 : ∀ (p : Space), p ≠ 0 → g * (B' p + (kk p * ‖p‖) ^ 2 * A' p) ≤ …;  hg : 0 ≤ g
  --> ⊢ b * ∫ (p : Space), overlap u p p ≤ … - g * …
  have kin : ∀ D : Space → ℝ, Continuous D → Integrable (fun p => D p * overlap u p p) ∧
      ∫ p, D p * overlap u p p = ∑ k, ((∫ p, D p * up u k p ^ 2) + ∫ p, D p * down u k p ^ 2) := by
    intro D hD
    --> D : Space → ℝ;  hD : Continuous D
    have i1 := fun k => (nu k).sq_int hD.locallyIntegrable
    --> i1 : ∀ (k : Fin 4), Integrable (fun p => D p * up u k p ^ 2) volume
    have i2 := fun k => (nd k).sq_int hD.locallyIntegrable
    --> i2 : ∀ (k : Fin 4), Integrable (fun p => D p * down u k p ^ 2) volume
    simp only [overlap_eq, Finset.mul_sum, mul_add, ← sq]
    --> ⊢ Integrable (fun p => ∑ x, (D p * up u x p ^ 2 + D p * down u x p ^ 2)) volume ∧ ∫ (p : Space), ∑ x, (D p * up u x p ^ 2 + D p * down u x p ^ 2) = …
    exact ⟨integrable_finsetSum _ fun k _ => (i1 k).add (i2 k),
      (integral_finsetSum _ fun k _ => (i1 k).add (i2 k)).trans
        (Finset.sum_congr rfl fun k _ => integral_add (i1 k) (i2 k))⟩
  have pot : ∫ p, ∫ q, overlap u p q / ‖p - q‖ ^ 2 = ∑ k, (VV (up u k) + VV (down u k)) := by
    simp only [overlap_eq, Finset.sum_div, add_div]
    --> ⊢ ∫ (p : Space) (q : Space), ∑ x, (up u x p * up u x q / ‖p - q‖ ^ 2 + down u x p * down u x q / ‖p - q‖ ^ 2) = ∑ k, (VV (up u k) + VV (down u k))
    exact (integral_prod _ (integrable_finsetSum Finset.univ fun k _ => (nu k).int.add (nd k).int)).symm.trans
      ((integral_finsetSum _ fun k _ => (nu k).int.add (nd k).int).trans
        (Finset.sum_congr rfl fun k _ => integral_add (nu k).int (nd k).int))
  have Dc : Continuous fun p => dispersion p - light ^ 2 - b := by fun_prop
  have e := integral_sub (kin (fun p => dispersion p - light ^ 2) (by fun_prop)).1 (kin (fun _ => b) (by fun_prop)).1
  --> e : ∫ (a : Space), (dispersion a - light ^ 2) * overlap u a a - b * overlap u a a ∂volume = ∫ (a : Space), (dispersion a - light ^ 2) * overlap u a a ∂volume - ∫ (a : Space), b * overlap u a a ∂volume
  simp only [← sub_mul] at e
  --> e : ∫ (a : Space), (dispersion a - light ^ 2 - b) * overlap u a a ∂volume = …
  rw [(kin _ Dc).2, integral_const_mul] at e
  --> e : ∑ k, ((∫ (p : Space), (dispersion p - light ^ 2 - b) * up u k p ^ 2) + ∫ (p : Space), (dispersion p - light ^ 2 - b) * down u k p ^ 2) = … - b * ∫ (a : Space), overlap u a a ∂volume
  have x := fun k => one_part hg hA hB' Dc (fun p => by simp [disp_neg]) (nu k)
  have y := fun k => one_part hg hA' hB Dc (fun p => by simp [disp_neg]) (nd k)
  have s := (integral_finsetSum Finset.univ fun k _ => (x k).1.add (y k).1).trans_le
    (Finset.sum_le_sum fun k _ => (integral_add (x k).1 (y k).1).trans_le (add_le_add (x k).2 (y k).2))
  have := (integral_nonneg_of_ae ?_).trans s
  --> this : 0 ≤ ∑ i, ((∫ (p : Space), (dispersion p - light ^ 2 - b) * up u i p ^ 2) - g * VV (up u i) + ((∫ (p : Space), (dispersion p - light ^ 2 - b) * down u i p ^ 2) - g * VV (down u i)))
  · rw [pot]
    --> ⊢ b * ∫ (p : Space), overlap u p p ≤ … - g * ∑ k, (VV (up u k) + VV (down u k))
    simp only [Fin.sum_univ_four] at this e ⊢
    --> ⊢ b * ∫ (p : Space), overlap u p p ≤ … - g * (VV (up u 0) + VV (down u 0) + (VV (up u 1) + VV (down u 1)) + (VV (up u 2) + VV (down u 2)) + (VV (up u 3) + VV (down u 3)))
    linarith
  filter_upwards [volume.ae_ne 0] with p hp
  --> p : Space;  hp : p ≠ 0  ⊢ (long)
  have par : ∀ s, ∑ k, part (.neg ℝ) s (down u k) p ^ 2 = (kk p * ‖p‖) ^ 2 * ∑ k, part (.neg ℝ) (-s) (up u k) p ^ 2 := by
    intro s
    --> s : ℝ
    have : kk (-p) = kk p := by simp [kk, disp_neg]
    rw [mul_pow, norm_sq]
    --> ⊢ … = kk p ^ 2 * (p.ofLp 0 ^ 2 + p.ofLp 1 ^ 2 + p.ofLp 2 ^ 2) * …
    simp [Fin.sum_univ_four, part, down, this]; ring
  simp only [Pi.add_apply, Pi.zero_apply, Finset.sum_add_distrib, ← Finset.mul_sum, par, neg_neg]
  have n : ∀ s, 0 ≤ ∑ k, part (.neg ℝ) s (up u k) p ^ 2 := fun s => by positivity
  linarith [mul_le_mul_of_nonneg_right (h1 p hp) (n 1), mul_le_mul_of_nonneg_right (h2 p hp) (n (-1))]

/-- The weighted Schur test for the no-pair operator. Even upper components get the weights `h` and `t h`,
and odd ones get Kato's. -/
theorem claim_of_weight {h : ℝ → ℝ} {l M η : ℝ} (hh : Tame h M) (hη : 0 < η) (low : ∀ x, 0 < x → η / x ≤ h x)
    (h1 : ∀ x, 0 < x → gg * KK h x ≤ Wt l x * h x)
    (h2 : ∀ x, 0 < x → gg * x * (2 + tt x ^ 2 * (π ^ 2 / 2)) ≤ Wt l x) : Claim ((l - 1) * light ^ 2) := by
  have hc := light_pos
  --> hc : 0 < light
  have pos : ∀ x, 0 < x → 0 < h x := fun x hx => (div_pos hη hx).trans_le (low x hx)
  have inv : ∀ x, 0 < x → (h x)⁻¹ ≤ x / η := fun x hx => (inv_anti₀ (div_pos hη hx) (low x hx)).trans_eq (by simp)
  have w0 : Weight h := ⟨⟨M, hh⟩, fun x => x / η, by fun_prop, fun x hx => ⟨pos x hx, inv x hx⟩⟩
  have w1 : Weight fun x => tt x * h x := ⟨⟨M, hh.tt⟩, fun x => (En x + 1) / η, by fun_prop, fun x hx =>
    ⟨mul_pos (tt_pos hx) (pos x hx), by
      --> x : ℝ;  hx : 0 < x  ⊢ ((fun x => tt x * h x) x)⁻¹ ≤ (fun x => (En x + 1) / η) x
      have := En_pos x
      --> this : 0 < En x
      rw [mul_inv]
      --> ⊢ (tt x)⁻¹ * (h x)⁻¹ ≤ (fun x => (En x + 1) / η) x
      refine (mul_le_mul_of_nonneg_left (inv x hx) (inv_pos.2 (tt_pos hx)).le).trans_eq ?_
      --> ⊢ (tt x)⁻¹ * (x / η) = (fun x => (En x + 1) / η) x
      unfold tt; /-> ⊢ (x / (En x + 1))⁻¹ * (x / η) = (fun x => (En x + 1) / η) x -/ field_simp⟩⟩
  have wk : Weight fun x => 1 / x := ⟨⟨1, by fun_prop, fun x hx => (abs_of_pos (by positivity)).le⟩, id,
    continuous_id, fun x hx => ⟨by positivity, by simp⟩⟩
  refine claim_of_dom w0.scale.dom0 w1.scale.dom1 wk.scale.dom0 wk.scale.dom1 (fun p hp => ?_) fun p hp => ?_
  --> p : Space;  hp : p ≠ 0
  --> ⊢ charge / (2 * π ^ 2) * (2 * π * (K0 (fun r => h (r / light)) ‖p‖ / h (‖p‖ / light)) + (kk p * ‖p‖) ^ 2 * (2 * π * (K1 (fun r => tt (r / light) * h (r / light)) ‖p‖ / (tt (‖p‖ / light) * h (‖p‖ / light))))) ≤ (dispersion p - light ^ 2 - (l - 1) * light ^ 2) * (1 + (kk p * ‖p‖) ^ 2)
  all_goals
    have hP := norm_pos_iff.2 hp
    have hx := div_pos hP hc
  --> hP : 0 < ‖p‖;  hx : 0 < ‖p‖ / light
  · rw [(K_scale h hP).1, (K_scale (fun x => tt x * h x) hP).2, kk_eq, disp_eq]
    --> ⊢ charge / (2 * π ^ 2) * (2 * π * (light * K0 h (‖p‖ / light) / h (‖p‖ / light)) + tt (‖p‖ / light) ^ 2 * (2 * π * (light * K1 (fun x => tt x * h x) (‖p‖ / light) / …))) ≤ (light ^ 2 * En (‖p‖ / light) - light ^ 2 - (l - 1) * light ^ 2) * (1 + tt (‖p‖ / light) ^ 2)
    generalize ‖p‖ / light = x at hx
    --> x : ℝ;  hx : 0 < x
    --> ⊢ charge / (2 * π ^ 2) * (2 * π * (light * K0 h x / h x) + tt x ^ 2 * (2 * π * (light * K1 (fun x => tt x * h x) x / (tt x * h x)))) ≤ (light ^ 2 * En x - light ^ 2 - (l - 1) * light ^ 2) * (1 + tt x ^ 2)
    have := pos x hx; have := tt_pos hx
    --> this✝ : 0 < h x;  this : 0 < tt x
    refine le_of_eq_of_le ?_ ((mul_le_mul_of_nonneg_left (h1 x hx) (by positivity : 0 ≤ light ^ 2 / h x)).trans_eq ?_)
    --> ⊢ … = light ^ 2 / h x * (gg * KK h x)
    · unfold gg KK; /-> ⊢ … = light ^ 2 / h x * (charge / light / π * (K0 h x + tt x * K1 (fun y => tt y * h y) x)) -/ field_simp
    --> ⊢ light ^ 2 / h x * (Wt l x * h x) = (light ^ 2 * En x - light ^ 2 - (l - 1) * light ^ 2) * (1 + tt x ^ 2)
    · unfold Wt; field_simp; /-> ⊢ En x - l = En x - 1 - (l - 1) -/ ring
  --> hP : 0 < ‖p‖;  hx : 0 < ‖p‖ / light
  --> ⊢ charge / (2 * π ^ 2) * (2 * π * (K1 (fun r => 1 / (r / light)) ‖p‖ / (1 / (‖p‖ / light))) + (kk p * ‖p‖) ^ 2 * (2 * π * (K0 (fun r => 1 / (r / light)) ‖p‖ / (1 / (‖p‖ / light))))) ≤ …
  · rw [(K_scale (fun x => 1 / x) hP).1, (K_scale (fun x => 1 / x) hP).2, kk_eq, disp_eq, K0, K1,
      (kato0 hx).2, (kato1 hx).2]
    --> ⊢ charge / (2 * π ^ 2) * (2 * π * (light * 2 / (1 / (‖p‖ / light))) + tt (‖p‖ / light) ^ 2 * (2 * π * (light * (π ^ 2 / 2) / (1 / (‖p‖ / light))))) ≤ (light ^ 2 * En (‖p‖ / light) - light ^ 2 - (l - 1) * light ^ 2) * (1 + tt (‖p‖ / light) ^ 2)
    generalize ‖p‖ / light = x at hx
    --> x : ℝ;  hx : 0 < x
    --> ⊢ charge / (2 * π ^ 2) * (2 * π * (light * 2 / (1 / x)) + tt x ^ 2 * (2 * π * (light * (π ^ 2 / 2) / (1 / x)))) ≤ (light ^ 2 * En x - light ^ 2 - (l - 1) * light ^ 2) * (1 + tt x ^ 2)
    refine le_of_eq_of_le ?_ ((mul_le_mul_of_nonneg_left (h2 x hx) (sq_nonneg light)).trans_eq ?_)
    --> ⊢ … = light ^ 2 * (gg * x * (2 + tt x ^ 2 * (π ^ 2 / 2)))
    · unfold gg; /-> ⊢ … = light ^ 2 * (charge / light / π * x * (2 + tt x ^ 2 * (π ^ 2 / 2))) -/ field_simp
    --> ⊢ light ^ 2 * Wt l x = (light ^ 2 * En x - light ^ 2 - (l - 1) * light ^ 2) * (1 + tt x ^ 2)
    · unfold Wt; /-> ⊢ light ^ 2 * ((En x - l) * (1 + tt x ^ 2)) = … -/ ring

/-! ## From an approximate solution to a Schur weight -/

lemma KK_mono {f g : ℝ → ℝ} {M N η x : ℝ} (hf : Tame f M) (hg : Tame g N) (hη : 0 ≤ η) (hx : 0 < x)
    (h : ∀ x, 0 < x → f x ≤ g x + η / x) : gg * KK f x ≤ gg * KK g x + η * (gg * (π ^ 2 / 2 + 2 * tt x)) := by
  have a : K0 f x ≤ K0 g x + _ := (kernel0 hx).mono hf hg h
  --> a : K0 f x ≤ K0 g x + η * (π ^ 2 / 2)
  have b : K1 _ x ≤ K1 _ x + η * 2 := (kernel1 hx).mono hf.tt hg.tt fun y hy => by
    --> y : ℝ;  hy : 0 < y  ⊢ tt y * f y ≤ tt y * g y + η / y
    nlinarith [h y hy, tt_pos hy, tt_lt y, div_nonneg hη hy.le]
  --> b : K1 (fun q => tt q * f q) x ≤ K1 (fun q => tt q * g q) x + η * 2
  have := gg_pos; have := tt_pos hx
  --> this✝ : 0 < gg;  this : 0 < tt x
  unfold KK; grw [a, b]; apply le_of_eq; /-> ⊢ gg * (K0 g x + η * (π ^ 2 / 2) + tt x * (K1 (fun q => tt q * g q) x + η * 2)) = gg * (K0 g x + tt x * K1 (fun y => tt y * g y) x) + η * (gg * (π ^ 2 / 2 + 2 * tt x)) -/ ring

theorem lower_of_residual {f : ℝ → ℝ} {M l δ ε σ : ℝ} (hf : Tame f M) (hε : 0 < ε) (hσ : 0 < σ) (hδ : 0 < δ)
    (hg : gg ≤ 0.3) (res : ∀ x, 0 < x → |Wt l x * f x - gg * KK f x| ≤ ε)
    (split : ∀ x, 0 < x → (gg * (π ^ 2 / 2 + 2 * tt x) + σ) * x ≤ Wt l x ∨ ε + 6 * (ε / σ) ≤ δ * f x)
    (odd : ∀ x, 0 < x → gg * x * (2 + tt x ^ 2 * (π ^ 2 / 2)) ≤ Wt l x) : Claim ((l - δ - 1) * light ^ 2) := by
  have g0 := gg_pos
  --> g0 : 0 < gg
  have M0 := hf.nonneg
  --> M0 : 0 ≤ M
  have e0 : 0 < ε / σ := by positivity
  have ee : ε = ε / σ * σ := by field_simp
  generalize ε / σ = e at *
  --> e : ℝ
  --> split : ∀ (x : ℝ), 0 < x → (gg * (π ^ 2 / 2 + 2 * tt x) + σ) * x ≤ Wt l x ∨ ε + 6 * e ≤ δ * f x
  --> e0 : 0 < e;  ee : ε = e * σ
  have kb : ∀ x, 0 < x → 0 < gg * (π ^ 2 / 2 + 2 * tt x) ∧ gg * (π ^ 2 / 2 + 2 * tt x) ≤ 3 := fun x hx => by
    --> x : ℝ;  hx : 0 < x  ⊢ 0 < gg * (π ^ 2 / 2 + 2 * tt x) ∧ gg * (π ^ 2 / 2 + 2 * tt x) ≤ 3
    have := tt_pos hx
    --> this : 0 < tt x
    refine ⟨by positivity, ?_⟩
    --> ⊢ gg * (π ^ 2 / 2 + 2 * tt x) ≤ 3
    grw [hg, pi_le_four, tt_lt x]; /-> ⊢ 0.3 * (4 ^ 2 / 2 + 2 * 1) ≤ 3 -/ norm_num
  -- A maximum principle shows that `f` is almost nonnegative.
  have step : ∀ n : ℕ, ∀ x, 0 < x → -(x * f x) ≤ e + M * (3 / (3 + σ)) ^ n := by
    intro n
    --> n : ℕ  ⊢ ∀ (x : ℝ), 0 < x → -(x * f x) ≤ e + M * (3 / (3 + σ)) ^ n
    induction n with
    | zero =>
      --> ⊢ ∀ (x : ℝ), 0 < x → -(x * f x) ≤ e + M * (3 / (3 + σ)) ^ 0
      intro x hx
      --> x : ℝ;  hx : 0 < x
      have := (le_div_iff₀ hx).1 ((neg_le_abs _).trans (hf.2 x hx))
      --> this : -f x * x ≤ M
      linarith
    | succ n ih =>
      --> ih : ∀ (x : ℝ), 0 < x → -(x * f x) ≤ e + M * (3 / (3 + σ)) ^ n
      --> ⊢ ∀ (x : ℝ), 0 < x → -(x * f x) ≤ e + M * (3 / (3 + σ)) ^ (n + 1)
      intro x hx
      --> x : ℝ;  hx : 0 < x
      rw [pow_succ, ← mul_assoc]
      --> ⊢ -(x * f x) ≤ e + M * (3 / (3 + σ)) ^ n * (3 / (3 + σ))
      have d0 : 0 ≤ M * (3 / (3 + σ)) ^ n := by positivity
      generalize M * (3 / (3 + σ)) ^ n = d at *
      --> d : ℝ;  ih : ∀ (x : ℝ), 0 < x → -(x * f x) ≤ e + d;  d0 : 0 ≤ d  ⊢ -(x * f x) ≤ e + d * (3 / (3 + σ))
      have d1 : 0 ≤ d * (3 / (3 + σ)) := by positivity
      rcases le_or_gt 0 (f x) with s | s
      --> s : 0 ≤ f x
      · linarith [mul_nonneg hx.le s]
      --> s : f x < 0
      rcases split x hx with h | h
      swap
      --> h : ε + 6 * e ≤ δ * f x
      · linarith [mul_neg_of_pos_of_neg hδ s]
      --> h : (gg * (π ^ 2 / 2 + 2 * tt x) + σ) * x ≤ Wt l x
      have m := KK_mono (f := fun _ => 0) (M := 0) (η := e + d) ⟨by fun_prop, by simp⟩ hf (by positivity) hx
        fun y hy => by
          --> y : ℝ;  hy : 0 < y  ⊢ 0 ≤ f y + (e + d) / y
          have : -f y ≤ (e + d) / y := (le_div_iff₀ hy).2 (by linarith [ih y hy])
          linarith
      --> m : gg * KK (fun x => 0) x ≤ gg * KK f x + (e + d) * (gg * (π ^ 2 / 2 + 2 * tt x))
      rw [show KK (fun _ => 0) x = 0 by simp [KK, K0, K1]] at m
      --> m : gg * 0 ≤ gg * KK f x + (e + d) * (gg * (π ^ 2 / 2 + 2 * tt x))
      obtain ⟨k0, k3⟩ := kb x hx
      --> k0 : 0 < gg * (π ^ 2 / 2 + 2 * tt x);  k3 : gg * (π ^ 2 / 2 + 2 * tt x) ≤ 3
      generalize gg * (π ^ 2 / 2 + 2 * tt x) = k at *
      --> k : ℝ;  h : (k + σ) * x ≤ Wt l x;  m : gg * 0 ≤ gg * KK f x + (e + d) * k;  k0 : 0 < k;  k3 : k ≤ 3
      have q : k ≤ 3 / (3 + σ) * (k + σ) := by rw [div_mul_eq_mul_div, le_div_iff₀ (by positivity)]; /-> ⊢ k * (3 + σ) ≤ 3 * (k + σ) -/ nlinarith
      apply le_of_mul_le_mul_right _ (by positivity : 0 < k + σ)
      --> ⊢ -(x * f x) * (k + σ) ≤ (e + d * (3 / (3 + σ))) * (k + σ)
      linarith [mul_le_mul_of_nonneg_left q d0, mul_le_mul_of_nonpos_right h s.le, (abs_le.1 (res x hx)).1]
  have low : ∀ x, 0 < x → e / x ≤ f x + 2 * e / x := fun x hx => by
    --> x : ℝ;  hx : 0 < x  ⊢ e / x ≤ f x + 2 * e / x
    have t := ((tendsto_pow_atTop_nhds_zero_of_lt_one (by positivity : 0 ≤ 3 / (3 + σ))
      ((div_lt_one (by positivity)).2 (by linarith))).const_mul M).const_add e
    --> t : Tendsto (fun x => e + M * (3 / (3 + σ)) ^ x) atTop (𝓝 (e + M * 0))
    have := ge_of_tendsto' t fun n => step n x hx
    --> this : -(x * f x) ≤ e + M * 0
    field_simp; /-> ⊢ e ≤ x * f x + e * 2 -/ linarith
  have fm := hf.1
  --> fm : Measurable f
  have hh : Tame (fun x => f x + 2 * e / x) (M + 2 * e) := ⟨by fun_prop, fun x hx => by
    --> x : ℝ;  hx : 0 < x  ⊢ |(fun x => f x + 2 * e / x) x| ≤ (M + 2 * e) / x
    grw [abs_add_le, hf.2 x hx, abs_of_pos (by positivity), add_div]⟩
  have W : ∀ x, Wt l x + δ ≤ Wt (l - δ) x := fun x => by
    --> x : ℝ  ⊢ Wt l x + δ ≤ Wt (l - δ) x
    unfold Wt; /-> ⊢ (En x - l) * (1 + tt x ^ 2) + δ ≤ (En x - (l - δ)) * (1 + tt x ^ 2) -/ linarith [mul_nonneg hδ.le (sq_nonneg (tt x))]
  refine claim_of_weight hh e0 low (fun x hx => ?_) fun x hx => by linarith [odd x hx, W x]
  --> x : ℝ;  hx : 0 < x  ⊢ gg * KK (fun x => f x + 2 * e / x) x ≤ Wt (l - δ) x * (f x + 2 * e / x)
  have h0 := (div_pos e0 hx).le.trans (low x hx)
  --> h0 : 0 ≤ f x + 2 * e / x
  have m := KK_mono hh hf (by positivity : 0 ≤ 2 * e) hx fun _ _ => le_rfl
  --> m : gg * KK (fun x => f x + 2 * e / x) x ≤ gg * KK f x + 2 * e * (gg * (π ^ 2 / 2 + 2 * tt x))
  have r := (abs_le.1 (res x hx)).1
  --> r : -ε ≤ Wt l x * f x - gg * KK f x
  have w := mul_le_mul_of_nonneg_right (W x) h0
  --> w : (Wt l x + δ) * (f x + 2 * e / x) ≤ Wt (l - δ) x * (f x + 2 * e / x)
  have ex : 0 ≤ 2 * e / x := by positivity
  rcases split x hx with h | h
  --> h : (gg * (π ^ 2 / 2 + 2 * tt x) + σ) * x ≤ Wt l x
  · have := mul_le_mul_of_nonneg_right h ex
    --> this : (gg * (π ^ 2 / 2 + 2 * tt x) + σ) * x * (2 * e / x) ≤ Wt l x * (2 * e / x)
    rw [mul_assoc, mul_div_cancel₀ _ hx.ne'] at this
    --> this : (gg * (π ^ 2 / 2 + 2 * tt x) + σ) * (2 * e) ≤ Wt l x * (2 * e / x)
    linarith [mul_nonneg hδ.le h0]
  --> h : ε + 6 * e ≤ δ * f x
  · have W0 : 0 ≤ Wt l x := le_trans (by positivity) (odd x hx)
    linarith [mul_nonneg W0 ex, mul_nonneg hδ.le ex, mul_le_mul_of_nonneg_left (kb x hx).2 e0.le]

/-- The two polynomial inequalities in `t` are checked on a grid, since both of their sides increase. -/
lemma on_grid {l σ t1 t2 : ℝ} {G : ℕ} (hG : 0 < G) (hl : 0 < l) (hσ : 0 < σ)
    (h : ∀ i, i < G →
      2 * ((i + 1) / G) * (gg * (2 + ((i + 1) / G) ^ 2 * (π ^ 2 / 2))) ≤ 1 - l + 2 * (i / G) ^ 2 + (1 + l) * (i / G) ^ 4 ∧
      (2 * ((i + 1) / G) * (gg * (π ^ 2 / 2 + 2 * ((i + 1) / G)) + σ) ≤ 1 - l + 2 * (i / G) ^ 2 + (1 + l) * (i / G) ^ 4 ∨
        t1 ≤ i / G ∧ (i + 1) / G ≤ t2)) {x : ℝ} (hx : 0 < x) :
    gg * x * (2 + tt x ^ 2 * (π ^ 2 / 2)) ≤ Wt l x ∧
      ((gg * (π ^ 2 / 2 + 2 * tt x) + σ) * x ≤ Wt l x ∨ t1 ≤ tt x ∧ tt x ≤ t2) := by
  have t0 := tt_pos hx
  --> t0 : 0 < tt x
  have g0 := gg_pos
  --> g0 : 0 < gg
  have G0 : (0 : ℝ) < G := by positivity
  obtain ⟨h1, h2⟩ := h ⌊tt x * G⌋₊ ((Nat.floor_lt (by positivity)).2 (by nlinarith [tt_lt x]))
  --> h1 : 2 * ((↑⌊tt x * ↑G⌋₊ + 1) / ↑G) * (gg * (2 + ((↑⌊tt x * ↑G⌋₊ + 1) / ↑G) ^ 2 * (π ^ 2 / 2))) ≤ 1 - l + 2 * (↑⌊tt x * ↑G⌋₊ / ↑G) ^ 2 + (1 + l) * (↑⌊tt x * ↑G⌋₊ / ↑G) ^ 4
  --> h2 : 2 * ((↑⌊tt x * ↑G⌋₊ + 1) / ↑G) * (gg * (π ^ 2 / 2 + 2 * ((↑⌊tt x * ↑G⌋₊ + 1) / ↑G)) + σ) ≤ 1 - l + 2 * (↑⌊tt x * ↑G⌋₊ / ↑G) ^ 2 + (1 + l) * (↑⌊tt x * ↑G⌋₊ / ↑G) ^ 4 ∨ t1 ≤ ↑⌊tt x * ↑G⌋₊ / ↑G ∧ (↑⌊tt x * ↑G⌋₊ + 1) / ↑G ≤ t2
  have a := (div_le_iff₀ G0).2 (Nat.floor_le (by positivity : 0 ≤ tt x * G))
  --> a : ↑⌊tt x * ↑G⌋₊ / ↑G ≤ tt x
  have b := (le_div_iff₀ G0).2 (Nat.lt_floor_add_one (tt x * G)).le
  --> b : tt x ≤ (↑⌊tt x * ↑G⌋₊ + 1) / ↑G
  generalize ⌊tt x * G⌋₊ = i at *
  --> i : ℕ
  --> h1 : 2 * ((↑i + 1) / ↑G) * (gg * (2 + ((↑i + 1) / ↑G) ^ 2 * (π ^ 2 / 2))) ≤ 1 - l + 2 * (↑i / ↑G) ^ 2 + (1 + l) * (↑i / ↑G) ^ 4
  --> h2 : 2 * ((↑i + 1) / ↑G) * (gg * (π ^ 2 / 2 + 2 * ((↑i + 1) / ↑G)) + σ) ≤ 1 - l + 2 * (↑i / ↑G) ^ 2 + (1 + l) * (↑i / ↑G) ^ 4 ∨ t1 ≤ ↑i / ↑G ∧ (↑i + 1) / ↑G ≤ t2
  --> a : ↑i / ↑G ≤ tt x;  b : tt x ≤ (↑i + 1) / ↑G
  have key : ∀ y, 2 * tt x * y ≤ 1 - l + 2 * tt x ^ 2 + (1 + l) * tt x ^ 4 → y * x ≤ Wt l x := fun y hy => by
    --> y : ℝ;  hy : 2 * tt x * y ≤ 1 - l + 2 * tt x ^ 2 + (1 + l) * tt x ^ 4  ⊢ y * x ≤ Wt l x
    have E0 := En_pos x
    --> E0 : 0 < En x
    have e1 : tt x * (En x + 1) = x := by unfold tt; /-> ⊢ x / (En x + 1) * (En x + 1) = x -/ field_simp
    have e2 : tt x ^ 2 * (En x + 1) = En x - 1 := by unfold tt; field_simp; /-> ⊢ x ^ 2 = (En x + 1) * (En x - 1) -/ linarith [En_sq x]
    refine le_of_eq_of_le ?_ ((mul_le_mul_of_nonneg_right hy (by positivity : 0 ≤ (En x + 1) / 2)).trans_eq ?_)
    --> ⊢ y * x = 2 * tt x * y * ((En x + 1) / 2)
    · linear_combination (-y) * e1
    --> ⊢ (1 - l + 2 * tt x ^ 2 + (1 + l) * tt x ^ 4) * ((En x + 1) / 2) = Wt l x
    · unfold Wt; /-> ⊢ (1 - l + 2 * tt x ^ 2 + (1 + l) * tt x ^ 4) * ((En x + 1) / 2) = (En x - l) * (1 + tt x ^ 2) -/ linear_combination (1 + tt x ^ 2) * (1 + l) / 2 * e2
  refine ⟨?_, h2.imp (fun h2 => key _ (le_trans (by gcongr) (h2.trans (by gcongr)))) fun h => ⟨h.1.trans a, b.trans h.2⟩⟩
  --> ⊢ gg * x * (2 + tt x ^ 2 * (π ^ 2 / 2)) ≤ Wt l x
  rw [mul_right_comm]
  --> ⊢ gg * (2 + tt x ^ 2 * (π ^ 2 / 2)) * x ≤ Wt l x
  exact key _ (le_trans (by gcongr) (h1.trans (by gcongr)))

/-! ## The upper bound, from the same function -/

def cut (n : ℕ) (p : Space) : ℝ := smoothTransition (n - ‖p‖ ^ 2) * smoothTransition (n * ‖p‖ ^ 2 - 1)

lemma cut_smooth (n : ℕ) : ContDiff ℝ (⊤ : ℕ∞) (cut n) :=
  (smoothTransition.contDiff.comp (contDiff_const.sub (contDiff_norm_sq ℝ))).mul
    (smoothTransition.contDiff.comp ((contDiff_const.mul (contDiff_norm_sq ℝ)).sub contDiff_const))

lemma cut_le (n : ℕ) (p : Space) : ‖cut n p‖ ≤ 1 := by
  rw [cut, norm_of_nonneg (mul_nonneg (smoothTransition.nonneg _) (smoothTransition.nonneg _))]
  --> ⊢ (↑n - ‖p‖ ^ 2).smoothTransition * (↑n * ‖p‖ ^ 2 - 1).smoothTransition ≤ 1
  exact mul_le_one₀ (smoothTransition.le_one _) (smoothTransition.nonneg _) (smoothTransition.le_one _)

lemma cut_one {p : Space} (hp : p ≠ 0) : ∀ᶠ n in atTop, cut n p = 1 := by
  have t := tendsto_natCast_atTop_atTop (R := ℝ)
  --> t : Tendsto Nat.cast atTop atTop
  filter_upwards [t.eventually_ge_atTop (‖p‖ ^ 2 + 1),
    (t.atTop_mul_const (by positivity : 0 < ‖p‖ ^ 2)).eventually_ge_atTop 2] with n h1 h2
  --> n : ℕ;  h1 : ‖p‖ ^ 2 + 1 ≤ ↑n;  h2 : 2 ≤ ↑n * ‖p‖ ^ 2
  rw [cut, smoothTransition.one_of_one_le (by linarith), smoothTransition.one_of_one_le (by linarith), one_mul]

lemma cut_limit {X : Type} [MeasurableSpace X] {μ : Measure X} {F : X → ℝ} (hF : Integrable F μ) {a b : X → Space}
    (ha : Measure.QuasiMeasurePreserving a μ volume) (hb : Measure.QuasiMeasurePreserving b μ volume) :
    Tendsto (fun n => ∫ x, cut n (a x) * cut n (b x) * F x ∂μ) atTop (𝓝 (∫ x, F x ∂μ)) ∧
      ∀ n, Integrable (fun x => cut n (a x) * cut n (b x) * F x) μ := by
  have le : ∀ n x, ‖cut n (a x) * cut n (b x)‖ ≤ 1 := fun n x => by
    --> n : ℕ;  x : X  ⊢ ‖cut n (a x) * cut n (b x)‖ ≤ 1
    rw [norm_mul]; /-> ⊢ ‖cut n (a x)‖ * ‖cut n (b x)‖ ≤ 1 -/ exact mul_le_one₀ (cut_le _ _) (norm_nonneg _) (cut_le _ _)
  have i : ∀ n, Integrable (fun x => cut n (a x) * cut n (b x) * F x) μ := fun n =>
    hF.bdd_mul (((cut_smooth n).continuous.measurable.comp ha.measurable).mul
      ((cut_smooth n).continuous.measurable.comp hb.measurable)).aestronglyMeasurable (.of_forall (le n))
  refine ⟨tendsto_integral_of_dominated_convergence _ (fun n => (i n).1) hF.norm
    (fun n => .of_forall fun x => ?_) ?_, i⟩
  --> n : ℕ;  x : X  ⊢ ‖cut n (a x) * cut n (b x) * F x‖ ≤ ‖F x‖
  · rw [norm_mul]; /-> ⊢ ‖cut n (a x) * cut n (b x)‖ * ‖F x‖ ≤ ‖F x‖ -/ exact mul_le_of_le_one_left (norm_nonneg _) (le n x)
  --> ⊢ ∀ᵐ (a_1 : X) ∂μ, Tendsto (fun n => cut n (a a_1) * cut n (b a_1) * F a_1) atTop (𝓝 (F a_1))
  · filter_upwards [ha.ae (volume.ae_ne 0), hb.ae (volume.ae_ne 0)] with x h1 h2
    --> x : X;  h1 : a x ≠ 0;  h2 : b x ≠ 0
    --> ⊢ Tendsto (fun n => cut n (a x) * cut n (b x) * F x) atTop (𝓝 (F x))
    refine tendsto_const_nhds.congr' ?_
    --> ⊢ (fun x_1 => F x) =ᶠ[atTop] fun n => cut n (a x) * cut n (b x) * F x
    filter_upwards [cut_one h1, cut_one h2] with n e1 e2
    --> n : ℕ;  e1 : cut n (a x) = 1;  e2 : cut n (b x) = 1  ⊢ F x = cut n (a x) * cut n (b x) * F x
    simp [e1, e2]

lemma claim_extends {b : ℝ} (H : Claim b) {w : Space → ℝ} (ws : ∀ p, p ≠ 0 → ContDiffAt ℝ (⊤ : ℕ∞) w p)
    {N : Space → Space → ℝ} (hN : ∀ p q, N p q = w p * w q * (1 + kk p * kk q * inner ℝ p q))
    (i1 : Integrable fun p => N p p) (i2 : Integrable fun p => (dispersion p - light ^ 2) * N p p)
    (i3 : Integrable (fun x : Space × Space => N x.1 x.2 / ‖x.1 - x.2‖ ^ 2) (volume.prod volume)) :
    b * ∫ p, N p p ≤ (∫ p, (dispersion p - light ^ 2) * N p p) -
      charge / (2 * π ^ 2) * ∫ p, ∫ q, N p q / ‖p - q‖ ^ 2 := by
  have t1 := (cut_limit i1 (.id _) (.id _)).1
  --> t1 : Tendsto (fun n => ∫ (x : Space), cut n (id x) * cut n (id x) * N x x) atTop (𝓝 (∫ (x : Space), N x x))
  have t2 := (cut_limit i2 (.id _) (.id _)).1
  --> t2 : Tendsto (fun n => ∫ (x : Space), cut n (id x) * cut n (id x) * ((dispersion x - light ^ 2) * N x x)) atTop (𝓝 (∫ (x : Space), (dispersion x - light ^ 2) * N x x))
  have t3 := cut_limit i3 Measure.quasiMeasurePreserving_fst Measure.quasiMeasurePreserving_snd
  --> t3 : Tendsto (fun n => ∫ (x : Space × Space), cut n x.1 * cut n x.2 * (N x.1 x.2 / ‖x.1 - x.2‖ ^ 2) ∂volume.prod volume) atTop (𝓝 (∫ (x : Space × Space), N x.1 x.2 / ‖x.1 - x.2‖ ^ 2 ∂volume.prod volume)) ∧ ∀ (n : ℕ), Integrable (fun x => cut n x.1 * cut n x.2 * (N x.1 x.2 / ‖x.1 - x.2‖ ^ 2)) (volume.prod volume)
  rw [integral_prod _ i3] at t3
  --> t3 : Tendsto … atTop (𝓝 (∫ (x : Space) (y : Space), N (x, y).1 (x, y).2 / ‖(x, y).1 - (x, y).2‖ ^ 2)) ∧ …
  refine le_of_tendsto_of_tendsto' (t1.const_mul b) (t2.sub (t3.1.const_mul _)) fun n => ?_
  --> n : ℕ
  --> ⊢ b * ∫ (x : Space), cut n (id x) * cut n (id x) * N x x ≤ (∫ (x : Space), cut n (id x) * cut n (id x) * ((dispersion x - light ^ 2) * N x x)) - charge / (2 * π ^ 2) * ∫ (x : Space × Space), cut n x.1 * cut n x.2 * (N x.1 x.2 / ‖x.1 - x.2‖ ^ 2) ∂volume.prod volume
  have sm : ContDiff ℝ (⊤ : ℕ∞) fun p => cut n p * w p := contDiff_iff_contDiffAt.2 fun p => by
    --> p : Space  ⊢ ContDiffAt ℝ (↑⊤) (fun p => cut n p * w p) p
    by_cases hp : p = 0
    --> hp : p = 0
    · refine (contDiffAt_const (c := 0)).congr_of_eventuallyEq ?_
      --> ⊢ (fun p => cut n p * w p) =ᶠ[𝓝 p] fun x => 0
      have : ∀ᶠ q : Space in 𝓝 p, n * ‖q‖ ^ 2 - 1 < 0 :=
        ContinuousAt.eventually_lt (by fun_prop) (by fun_prop) (by simp [hp])
      filter_upwards [this] with q hq
      --> q : Space;  hq : ↑n * ‖q‖ ^ 2 - 1 < 0  ⊢ cut n q * w q = 0
      simp [cut, smoothTransition.zero_of_nonpos hq.le]
    --> hp : ¬p = 0
    · exact (cut_smooth n).contDiffAt.mul (ws p hp)
  have := H (fun p => (cut n p * w p) • ![1, 0]) (sm.smul contDiff_const)
    (.intro (isCompact_closedBall 0 (n + 1)) fun p hp => by
      --> p : Space;  hp : p ∉ Metric.closedBall 0 (↑n + 1)  ⊢ (cut n p * w p) • ![1, 0] = 0
      have : (n : ℝ) + 1 < ‖p‖ := by simpa using hp
      have : (n : ℝ) - ‖p‖ ^ 2 ≤ 0 := by nlinarith [n.cast_nonneg (α := ℝ)]
      simp [cut, smoothTransition.zero_of_nonpos this])
  --> this : b * ∫ (p : Space), overlap (fun p => (cut n p * w p) • ![1, 0]) p p ≤ energy fun p => (cut n p * w p) • ![1, 0]
  have ov : ∀ p q, overlap (fun p => (cut n p * w p) • ![1, 0]) p q = cut n p * cut n q * N p q := fun p q => by
    --> p q : Space  ⊢ overlap (fun p => (cut n p * w p) • ![1, 0]) p q = cut n p * cut n q * N p q
    simp [overlap_eq, hN, Fin.sum_univ_four, up, down, PiLp.inner_apply, Fin.sum_univ_three]; /-> ⊢ cut n p * w p * (cut n q * w q) + kk p * (p.ofLp 2 * (cut n p * w p)) * (kk q * (q.ofLp 2 * (cut n q * w q))) + kk p * (p.ofLp 0 * (cut n p * w p)) * (kk q * (q.ofLp 0 * (cut n q * w q))) + kk p * (p.ofLp 1 * (cut n p * w p)) * (kk q * (q.ofLp 1 * (cut n q * w q))) = cut n p * cut n q * (w p * w q * (1 + kk p * kk q * (q.ofLp 0 * p.ofLp 0 + q.ofLp 1 * p.ofLp 1 + q.ofLp 2 * p.ofLp 2))) -/ ring
  rw [integral_prod _ (t3.2 n)]
  --> ⊢ … ≤ … - charge / (2 * π ^ 2) * ∫ (x : Space) (y : Space), cut n (x, y).1 * cut n (x, y).2 * (N (x, y).1 (x, y).2 / ‖(x, y).1 - (x, y).2‖ ^ 2)
  simp only [energy, ov, mul_div_assoc] at this
  --> this : b * ∫ (p : Space), cut n p * cut n p * N p p ≤ (∫ (p : Space), (dispersion p - light ^ 2) * (cut n p * cut n p * N p p)) - charge / (2 * π ^ 2) * ∫ (p : Space) (q : Space), cut n p * cut n q * (N p q / ‖p - q‖ ^ 2)
  simpa only [id, mul_left_comm (cut n _ * cut n _)] using this

lemma radial {g : ℝ → ℝ} (hg : IntegrableOn g (Ioi 0)) :
    Integrable (fun p : Space => g (‖p‖ / light) / ‖p‖ ^ 2) ∧
      ∫ p : Space, g (‖p‖ / light) / ‖p‖ ^ 2 = 3 * volume.real (Metric.ball (0 : Space) 1) * light * ∫ x in Ioi 0, g x := by
  have hc := inv_pos.2 light_pos
  --> hc : 0 < light⁻¹
  have e : EqOn (fun r => g (light⁻¹ * r)) (fun r => r ^ (Module.finrank ℝ Space - 1) • (g (r / light) / r ^ 2)) (Ioi 0) :=
    fun r (hr : 0 < r) => by simp; /-> r : ℝ;  hr : 0 < r  ⊢ g (light⁻¹ * r) = r ^ 2 * (g (r / light) / r ^ 2) -/ field_simp
  constructor
  --> ⊢ Integrable (fun p => g (‖p‖ / light) / ‖p‖ ^ 2) volume
  · exact (integrable_fun_norm_addHaar volume (f := fun r => g (r / light) / r ^ 2)).2
      (((integrableOn_Ioi_comp_mul_left_iff g 0 hc).2 (by simpa using hg)).congr_fun e measurableSet_Ioi)
  --> ⊢ ∫ (p : Space), g (‖p‖ / light) / ‖p‖ ^ 2 = 3 * volume.real (Metric.ball 0 1) * light * ∫ (x : ℝ) in Ioi 0, g x
  · rw [integral_fun_norm_addHaar volume fun r => g (r / light) / r ^ 2, ← setIntegral_congr_fun measurableSet_Ioi e,
      integral_comp_mul_left_Ioi g 0 hc]
    --> ⊢ Module.finrank ℝ Space • volume.real (Metric.ball 0 1) • light⁻¹⁻¹ • ∫ (x : ℝ) in Ioi (light⁻¹ * 0), g x = …
    simp; /-> ⊢ 3 * (volume.real (Metric.ball 0 1) * (light * ∫ (x : ℝ) in Ioi 0, g x)) = … -/ ring

theorem upper_of_claim {f : ℝ → ℝ} {M l δ ε : ℝ} (fs : ContDiff ℝ (⊤ : ℕ∞) f) (hf : Tame f M)
    (fb : ∀ x, 0 < x → En x * |f x| ≤ M) (fi : IntegrableOn f (Ioi 0)) (hδ : 0 ≤ δ)
    (res : ∀ x, 0 < x → |Wt l x * f x - gg * KK f x| ≤ ε) (H : Claim ((l + δ - 1) * light ^ 2)) :
    IntegrableOn (fun x => f x ^ 2) (Ioi 0) ∧ δ * ∫ x in Ioi 0, f x ^ 2 ≤ ε * ∫ x in Ioi 0, |f x| := by
  have hc := light_pos
  --> hc : 0 < light
  have fc := fs.continuous
  --> fc : Continuous f
  have sqi : ∀ a : ℝ → ℝ, Continuous a → (∀ x, 0 < x → |a x| ≤ 2 * En x) →
      IntegrableOn (fun x => a x * f x * f x) (Ioi 0) := fun a ac h =>
    Integrable.bdd_mul (c := 2 * M) fi (ac.mul fc).aestronglyMeasurable ((ae_pos_ne 0).mono fun x hx => by
      --> a : ℝ → ℝ;  ac : Continuous a;  h : ∀ (x : ℝ), 0 < x → |a x| ≤ 2 * En x;  x : ℝ;  hx : 0 < x ∧ x ≠ 0
      --> ⊢ ‖a x * f x‖ ≤ 2 * M
      rw [norm_eq_abs, abs_mul]; /-> ⊢ |a x| * |f x| ≤ 2 * M -/ nlinarith [h x hx.1, fb x hx.1, abs_nonneg (f x)])
  have tb : ∀ x, 0 < x → 1 + tt x ^ 2 ≤ 2 := fun x hx => by nlinarith [tt_pos hx, tt_lt x]
  have f2 : IntegrableOn (fun x => f x ^ 2) (Ioi 0) := by
    simpa [sq] using sqi (fun _ => 1) continuous_const fun x _ => by rw [abs_one]; /-> x : ℝ;  x✝ : 0 < x  ⊢ 1 ≤ 2 * En x -/ linarith [one_le_En x]
  refine ⟨f2, ?_⟩
  --> ⊢ δ * ∫ (x : ℝ) in Ioi 0, f x ^ 2 ≤ ε * ∫ (x : ℝ) in Ioi 0, |f x|
  set w : Space → ℝ := fun p => f (‖p‖ / light) / ‖p‖ with hw
  obtain ⟨N, hN⟩ : ∃ N : Space → Space → ℝ, ∀ p q, N p q = w p * w q * (1 + kk p * kk q * inner ℝ p q) := ⟨_, fun _ _ => rfl⟩
  have dg : ∀ p, N p p = (1 + tt (‖p‖ / light) ^ 2) * f (‖p‖ / light) * f (‖p‖ / light) / ‖p‖ ^ 2 := fun p => by
    --> p : Space  ⊢ N p p = (1 + tt (‖p‖ / light) ^ 2) * f (‖p‖ / light) * f (‖p‖ / light) / ‖p‖ ^ 2
    rw [hN, hw, real_inner_self_eq_norm_sq, ← kk_eq]; /-> ⊢ (fun p => f (‖p‖ / light) / ‖p‖) p * (fun p => f (‖p‖ / light) / ‖p‖) p * (1 + kk p * kk p * ‖p‖ ^ 2) = (1 + (kk p * ‖p‖) ^ 2) * f (‖p‖ / light) * f (‖p‖ / light) / ‖p‖ ^ 2 -/ ring
  have i1 : Integrable fun p => N p p := by
    simp only [dg]
    --> ⊢ Integrable (fun p => (1 + tt (‖p‖ / light) ^ 2) * f (‖p‖ / light) * f (‖p‖ / light) / ‖p‖ ^ 2) volume
    exact (radial (sqi (fun x => 1 + tt x ^ 2) (by fun_prop) fun x hx => by
      --> x : ℝ;  hx : 0 < x  ⊢ |1 + tt x ^ 2| ≤ 2 * En x
      rw [abs_of_pos (by positivity)]; linarith [tb x hx, one_le_En x])).1
  have i2 : Integrable fun p => (dispersion p - light ^ 2) * N p p := by
    refine ((radial (sqi (fun x => (En x - 1) * (1 + tt x ^ 2)) (by fun_prop) fun x hx => ?_)).1.const_mul
      (light ^ 2)).congr (.of_forall fun p => by simp only [dg, disp_eq]; /-> p : Space  ⊢ light ^ 2 * ((En (‖p‖ / light) - 1) * (1 + tt (‖p‖ / light) ^ 2) * f (‖p‖ / light) * f (‖p‖ / light) / ‖p‖ ^ 2) = (light ^ 2 * En (‖p‖ / light) - light ^ 2) * ((1 + tt (‖p‖ / light) ^ 2) * f (‖p‖ / light) * f (‖p‖ / light) / ‖p‖ ^ 2) -/ ring)
    --> x : ℝ;  hx : 0 < x  ⊢ |(En x - 1) * (1 + tt x ^ 2)| ≤ 2 * En x
    have := sub_nonneg.2 (one_le_En x)
    --> this : 0 ≤ En x - 1
    rw [abs_of_nonneg (by positivity)]; /-> ⊢ (En x - 1) * (1 + tt x ^ 2) ≤ 2 * En x -/ nlinarith [tb x hx]
  have fa : Tame (fun r => |f (r / light)|) (M * light) := ⟨by fun_prop, by simpa using hf.scale.2⟩
  have i0 : Integrable (fun x : Space × Space => w x.1 * (w x.2 / ‖x.1 - x.2‖ ^ 2)) (volume.prod volume) := by
    have m : AEStronglyMeasurable (fun x : Space × Space => w x.1 * (w x.2 / ‖x.1 - x.2‖ ^ 2)) (volume.prod volume) :=
      Measurable.aestronglyMeasurable (by fun_prop)
    rw [integrable_prod_iff m]
    --> ⊢ (∀ᵐ (x : Space), Integrable (fun y => w (x, y).1 * (w (x, y).2 / ‖(x, y).1 - (x, y).2‖ ^ 2)) volume) ∧ Integrable (fun x => ∫ (y : Space), ‖w (x, y).1 * (w (x, y).2 / ‖(x, y).1 - (x, y).2‖ ^ 2)‖) volume
    refine ⟨(volume.ae_ne 0).mono fun p hp => (coul0 hf.scale hp).1.const_mul (w p),
      ((radial fi.abs).1.const_mul (2 * π * (M * light * (π ^ 2 / 2)))).mono' m.norm.integral_prod_right' ?_⟩
    --> ⊢ ∀ᵐ (a : Space), ‖∫ (y : Space), ‖w (a, y).1 * (w (a, y).2 / ‖(a, y).1 - (a, y).2‖ ^ 2)‖‖ ≤ 2 * π * (M * light * (π ^ 2 / 2)) * (|f (‖a‖ / light)| / ‖a‖ ^ 2)
    filter_upwards [volume.ae_ne 0] with p hp
    --> p : Space;  hp : p ≠ 0
    --> ⊢ ‖∫ (y : Space), ‖w p * (w y / ‖p - y‖ ^ 2)‖‖ ≤ 2 * π * (M * light * (π ^ 2 / 2)) * (|f (‖p‖ / light)| / ‖p‖ ^ 2)
    rw [norm_of_nonneg (by positivity)]
    --> ⊢ ∫ (y : Space), ‖w p * (w y / ‖p - y‖ ^ 2)‖ ≤ 2 * π * (M * light * (π ^ 2 / 2)) * (|f (‖p‖ / light)| / ‖p‖ ^ 2)
    simp only [hw, norm_mul, norm_div, norm_pow, norm_norm]
    --> ⊢ ∫ (y : Space), ‖f (‖p‖ / light)‖ / ‖p‖ * (‖f (‖y‖ / light)‖ / ‖y‖ / ‖p - y‖ ^ 2) ≤ …
    simp only [norm_eq_abs]
    --> ⊢ ∫ (y : Space), |f (‖p‖ / light)| / ‖p‖ * (|f (‖y‖ / light)| / ‖y‖ / ‖p - y‖ ^ 2) ≤ …
    rw [integral_const_mul, (coul0 fa hp).2]
    --> ⊢ |f (‖p‖ / light)| / ‖p‖ * (2 * π * K0 (fun r => |f (r / light)|) ‖p‖ / ‖p‖) ≤ …
    have : K0 (fun r => |f (r / light)|) ‖p‖ ≤ _ := (le_abs_self _).trans ((kernel0 (norm_pos_iff.2 hp)).bound fa)
    --> this : K0 (fun r => |f (r / light)|) ‖p‖ ≤ M * light * (π ^ 2 / 2)
    grw [this]; apply le_of_eq; /-> ⊢ |f (‖p‖ / light)| / ‖p‖ * (2 * π * (M * light * (π ^ 2 / 2)) / ‖p‖) = … -/ ring
  have i3 : Integrable (fun x : Space × Space => N x.1 x.2 / ‖x.1 - x.2‖ ^ 2) (volume.prod volume) := by
    refine (i0.bdd_mul (f := fun x => 1 + kk x.1 * kk x.2 * inner ℝ x.1 x.2) (c := 2) (by fun_prop)
      (.of_forall fun x => ?_)).congr (.of_forall fun x => by simp only [hN]; /-> x : Space × Space  ⊢ (1 + kk x.1 * kk x.2 * inner ℝ x.1 x.2) * (w x.1 * (w x.2 / ‖x.1 - x.2‖ ^ 2)) = w x.1 * w x.2 * (1 + kk x.1 * kk x.2 * inner ℝ x.1 x.2) / ‖x.1 - x.2‖ ^ 2 -/ ring)
    --> x : Space × Space  ⊢ ‖1 + kk x.1 * kk x.2 * inner ℝ x.1 x.2‖ ≤ 2
    have k : ∀ p : Space, ‖kk p • p‖ ≤ 1 := fun p => by
      --> p : Space  ⊢ ‖kk p • p‖ ≤ 1
      rw [norm_smul, norm_of_nonneg (by unfold kk dispersion; positivity), kk_eq]; /-> ⊢ tt (‖p‖ / light) ≤ 1 -/ exact (tt_lt _).le
    have := (norm_inner_le_norm (𝕜 := ℝ) _ _).trans (mul_le_one₀ (k x.1) (norm_nonneg _) (k x.2))
    --> this : ‖inner ℝ (kk x.1 • x.1) (kk x.2 • x.2)‖ ≤ 1
    rw [real_inner_smul_left, real_inner_smul_right, ← mul_assoc] at this
    --> this : ‖kk x.1 * kk x.2 * inner ℝ x.1 x.2‖ ≤ 1
    exact (norm_add_le _ _).trans (by rw [norm_one]; /-> ⊢ 1 + ‖kk x.1 * kk x.2 * inner ℝ x.1 x.2‖ ≤ 2 -/ linarith)
  have main := claim_extends H (w := w) (fun p hp =>
    (fs.contDiffAt.comp p ((contDiffAt_norm ℝ hp).div_const _)).div (contDiffAt_norm ℝ hp) (by simpa)) hN i1 i2 i3
  --> main : (l + δ - 1) * light ^ 2 * ∫ (p : Space), N p p ≤ (∫ (p : Space), (dispersion p - light ^ 2) * N p p) - charge / (2 * π ^ 2) * ∫ (p : Space) (q : Space), N p q / ‖p - q‖ ^ 2
  have i4 : Integrable fun p => charge / (2 * π ^ 2) * ∫ q, N p q / ‖p - q‖ ^ 2 := i3.integral_prod_left.const_mul _
  have r := radial (g := fun x => ε * |f x| - δ * f x ^ 2) ((fi.abs.const_mul ε).sub' (f2.const_mul δ))
  --> r : Integrable (fun p => (ε * |f (‖p‖ / light)| - δ * f (‖p‖ / light) ^ 2) / ‖p‖ ^ 2) volume ∧ ∫ (p : Space), (ε * |f (‖p‖ / light)| - δ * f (‖p‖ / light) ^ 2) / ‖p‖ ^ 2 = 3 * volume.real (Metric.ball 0 1) * light * ∫ (x : ℝ) in Ioi 0, ε * |f x| - δ * f x ^ 2
  rw [← sub_nonneg, ← integral_const_mul, ← integral_const_mul, ← integral_sub i2 i4,
    ← integral_sub (i2.sub' i4) (i1.const_mul _)] at main
  --> main : 0 ≤ ∫ (a : Space), ((dispersion a - light ^ 2) * N a a - charge / (2 * π ^ 2) * ∫ (q : Space), N a q / ‖a - q‖ ^ 2) - (l + δ - 1) * light ^ 2 * N a a
  have := main.trans (integral_mono_ae ((i2.sub' i4).sub' (i1.const_mul _)) (r.1.const_mul (light ^ 2)) ?_)
  --> this : 0 ≤ ∫ (x : Space), light ^ 2 * ((ε * |f (‖x‖ / light)| - δ * f (‖x‖ / light) ^ 2) / ‖x‖ ^ 2)
  · have v : 0 < volume.real (Metric.ball (0 : Space) 1) :=
      ENNReal.toReal_pos (Metric.measure_ball_pos _ _ one_pos).ne' measure_ball_lt_top.ne
    rw [integral_const_mul, r.2, ← mul_assoc, mul_nonneg_iff_of_pos_left (by positivity),
      integral_sub (fi.abs.const_mul ε) (f2.const_mul δ), integral_const_mul, integral_const_mul] at this
    --> this : 0 ≤ (ε * ∫ (a : ℝ) in Ioi 0, |f a|) - δ * ∫ (a : ℝ) in Ioi 0, f a ^ 2
    linarith
  --> ⊢ (fun a => ((dispersion a - light ^ 2) * N a a - charge / (2 * π ^ 2) * ∫ (q : Space), N a q / ‖a - q‖ ^ 2) - (l + δ - 1) * light ^ 2 * N a a) ≤ᵐ[volume] fun x => light ^ 2 * ((ε * |f (‖x‖ / light)| - δ * f (‖x‖ / light) ^ 2) / ‖x‖ ^ 2)
  filter_upwards [volume.ae_ne 0] with p hp
  --> p : Space;  hp : p ≠ 0
  --> ⊢ ((dispersion p - light ^ 2) * N p p - charge / (2 * π ^ 2) * ∫ (q : Space), N p q / ‖p - q‖ ^ 2) - (l + δ - 1) * light ^ 2 * N p p ≤ light ^ 2 * ((ε * |f (‖p‖ / light)| - δ * f (‖p‖ / light) ^ 2) / ‖p‖ ^ 2)
  have hP := norm_pos_iff.2 hp
  --> hP : 0 < ‖p‖
  have row : ∫ q, N p q / ‖p - q‖ ^ 2 = w p * (2 * π * light * KK f (‖p‖ / light) / ‖p‖) := by
    have c0 := coul0 hf.scale hp
    --> c0 : Integrable (fun q => f (‖q‖ / light) / ‖q‖ / ‖p - q‖ ^ 2) volume ∧ ∫ (q : Space), f (‖q‖ / light) / ‖q‖ / ‖p - q‖ ^ 2 = 2 * π * K0 (fun r => f (r / light)) ‖p‖ / ‖p‖
    have c1 := coul1 hf.tt.scale hp p
    --> c1 : Integrable (fun q => tt (‖q‖ / light) * f (‖q‖ / light) / ‖q‖ ^ 2 * inner ℝ p q / ‖p - q‖ ^ 2) volume ∧ ∫ (q : Space), tt (‖q‖ / light) * f (‖q‖ / light) / ‖q‖ ^ 2 * inner ℝ p q / ‖p - q‖ ^ 2 = 2 * π * K1 (fun r => tt (r / light) * f (r / light)) ‖p‖ / ‖p‖ ^ 2 * inner ℝ p p
    have := integral_add (c0.1.const_mul (w p)) (c1.1.const_mul (w p * kk p))
    --> this : ∫ (a : Space), w p * (f (‖a‖ / light) / ‖a‖ / ‖p - a‖ ^ 2) + w p * kk p * (tt (‖a‖ / light) * f (‖a‖ / light) / ‖a‖ ^ 2 * inner ℝ p a / ‖p - a‖ ^ 2) = (∫ (a : Space), w p * (f (‖a‖ / light) / ‖a‖ / ‖p - a‖ ^ 2)) + ∫ (a : Space), w p * kk p * (tt (‖a‖ / light) * f (‖a‖ / light) / ‖a‖ ^ 2 * inner ℝ p a / ‖p - a‖ ^ 2)
    rw [integral_const_mul, integral_const_mul, c0.2, c1.2, (K_scale f hP).1, (K_scale (fun x => tt x * f x) hP).2] at this
    --> this : … = w p * (2 * π * (light * K0 f (‖p‖ / light)) / ‖p‖) + w p * kk p * (2 * π * (light * K1 (fun x => tt x * f x) (‖p‖ / light)) / ‖p‖ ^ 2 * inner ℝ p p)
    refine (integral_congr_ae ((volume.ae_ne 0).mono fun q hq => ?_)).trans (this.trans ?_)
    --> q : Space;  hq : q ≠ 0
    --> ⊢ N p q / ‖p - q‖ ^ 2 = w p * (f (‖q‖ / light) / ‖q‖ / ‖p - q‖ ^ 2) + w p * kk p * (tt (‖q‖ / light) * f (‖q‖ / light) / ‖q‖ ^ 2 * inner ℝ p q / ‖p - q‖ ^ 2)
    · have := norm_pos_iff.2 hq
      --> this : 0 < ‖q‖
      simp only [hN, hw, ← kk_eq]; /-> ⊢ f (‖p‖ / light) / ‖p‖ * (f (‖q‖ / light) / ‖q‖) * (1 + kk p * kk q * inner ℝ p q) / ‖p - q‖ ^ 2 = f (‖p‖ / light) / ‖p‖ * … + f (‖p‖ / light) / ‖p‖ * kk p * (kk q * ‖q‖ * f (‖q‖ / light) / ‖q‖ ^ 2 * inner ℝ p q / ‖p - q‖ ^ 2) -/ field_simp
    --> ⊢ w p * (2 * π * (light * K0 f (‖p‖ / light)) / ‖p‖) + w p * kk p * (2 * π * (light * K1 (fun x => tt x * f x) (‖p‖ / light)) / ‖p‖ ^ 2 * inner ℝ p p) = …
    · rw [KK, ← kk_eq, real_inner_self_eq_norm_sq]; /-> ⊢ … + w p * kk p * (… * ‖p‖ ^ 2) = w p * (2 * π * light * (K0 f (‖p‖ / light) + kk p * ‖p‖ * K1 (fun y => tt y * f y) (‖p‖ / light)) / ‖p‖) -/ field_simp
  have hx := div_pos hP hc
  --> hx : 0 < ‖p‖ / light
  simp only [row, dg, disp_eq, hw]
  --> ⊢ (light ^ 2 * En (‖p‖ / light) - light ^ 2) * ((1 + tt (‖p‖ / light) ^ 2) * f (‖p‖ / light) * f (‖p‖ / light) / ‖p‖ ^ 2) - charge / (2 * π ^ 2) * (f (‖p‖ / light) / ‖p‖ * (2 * π * light * KK f (‖p‖ / light) / ‖p‖)) - (l + δ - 1) * light ^ 2 * ((1 + tt (‖p‖ / light) ^ 2) * f (‖p‖ / light) * f (‖p‖ / light) / ‖p‖ ^ 2) ≤ …
  generalize ‖p‖ / light = x at hx
  --> x : ℝ;  hx : 0 < x
  --> ⊢ (light ^ 2 * En x - light ^ 2) * ((1 + tt x ^ 2) * f x * f x / ‖p‖ ^ 2) - charge / (2 * π ^ 2) * (f x / ‖p‖ * (2 * π * light * KK f x / ‖p‖)) - (l + δ - 1) * light ^ 2 * ((1 + tt x ^ 2) * f x * f x / ‖p‖ ^ 2) ≤ light ^ 2 * ((ε * |f x| - δ * f x ^ 2) / ‖p‖ ^ 2)
  have a : f x * (Wt l x * f x - gg * KK f x) - δ * (1 + tt x ^ 2) * f x ^ 2 ≤ ε * |f x| - δ * f x ^ 2 := by
    have := (le_abs_self _).trans ((abs_mul (f x) _).trans_le (mul_le_mul_of_nonneg_left (res x hx) (abs_nonneg _)))
    --> this : f x * (Wt l x * f x - gg * KK f x) ≤ |f x| * ε
    linarith [mul_nonneg hδ (sq_nonneg (tt x * f x))]
  refine le_of_eq_of_le ?_ ((mul_le_mul_of_nonneg_left a (by positivity : 0 ≤ light ^ 2 / ‖p‖ ^ 2)).trans_eq (by ring))
  --> ⊢ … = light ^ 2 / ‖p‖ ^ 2 * (f x * (Wt l x * f x - gg * KK f x) - δ * (1 + tt x ^ 2) * f x ^ 2)
  unfold Wt gg; field_simp; /-> ⊢ f x * (light * (En x - 1) * (1 + tt x ^ 2) * f x * π - charge * KK f x - light * (1 + tt x ^ 2) * f x * π * (l + δ - 1)) = f x * (light * (1 + tt x ^ 2) * f x * π * (En x - l) - charge * KK f x - light * (1 + tt x ^ 2) * f x * π * δ) -/ ring

/-! ## The Coulomb operator on exponentials of the rapidity -/

def tau (s : ℝ) : ℝ := sin (π * s / 2) / cos (π * s / 2) / s
def Frac (s : ℝ) : Prop := ∀ k : ℤ, s ≠ k

lemma Frac.add {s : ℝ} (h : Frac s) (m : ℤ) {t : ℝ} (e : t = s + m) : Frac t :=
  fun k hk => h (k - m) (by push_cast; /-> ⊢ s = ↑k - ↑m -/ linarith)

lemma Frac.sq {s : ℝ} (h : Frac s) (k : ℤ) {x : ℝ} (e : x = k) : x - s ≠ 0 ∧ x + s ≠ 0 :=
  ⟨fun z => h k (by linarith), fun z => h (-k) (by push_cast; /-> ⊢ s = -↑k -/ linarith)⟩

lemma Frac.sin {s : ℝ} (h : Frac s) : sin (π * s) ≠ 0 := fun z => by
  --> ⊢ False
  obtain ⟨k, hk⟩ := sin_eq_zero_iff.1 z
  --> k : ℤ;  hk : ↑k * π = π * s
  exact h k (mul_left_cancel₀ pi_ne_zero (by linarith))

lemma Frac.split {s : ℝ} (h : Frac s) (k : ℤ) {x : ℝ} (e : x = k) :
    x / (x ^ 2 - s ^ 2) = ((x - s)⁻¹ + (x + s)⁻¹) / 2 := by
  obtain ⟨a, b⟩ := h.sq k e
  --> a : x - s ≠ 0;  b : x + s ≠ 0
  rw [sq_sub_sq]; field_simp; /-> ⊢ x * 2 = x + s + (x - s) -/ ring

lemma cot_sum {s : ℝ} (h : Frac s) :
    HasSum (fun n : ℕ => 1 / (((n : ℝ) + 1) ^ 2 - s ^ 2)) ((π * cot (π * s) - 1 / s) / (-2 * s)) := by
  have hz : (s : ℂ) ∈ Complex.integerComplement := fun ⟨k, hk⟩ => h k (by exact_mod_cast hk.symm)
  have c := (summable_cotTerm hz).hasSum
  --> c : HasSum (fun n => cotTerm (↑s) n) (∑' (b : ℕ), cotTerm (↑s) b)
  simp only [cotTerm, ← cot_series_rep' hz] at c
  --> c : HasSum (fun n => 1 / (↑s - (↑n + 1)) + 1 / (↑s + (↑n + 1))) (↑π * (↑π * ↑s).cot - 1 / ↑s)
  have r : HasSum (fun n : ℕ => 1 / (s - (n + 1)) + 1 / (s + (n + 1))) (π * cot (π * s) - 1 / s) := by
    rw [← Complex.hasSum_ofReal]; push_cast; /-> ⊢ HasSum (fun x => 1 / (↑s - (↑x + 1)) + 1 / (↑s + (↑x + 1))) (↑π * (↑π * ↑s).cot - 1 / ↑s) -/ exact c
  refine (r.div_const _).congr_fun fun n => ?_
  --> n : ℕ  ⊢ 1 / ((↑n + 1) ^ 2 - s ^ 2) = (1 / (s - (↑n + 1)) + 1 / (s + (↑n + 1))) / (-2 * s)
  obtain ⟨a, b⟩ := h.sq (n + 1) (x := n + 1) (by simp)
  --> a : ↑n + 1 - s ≠ 0;  b : ↑n + 1 + s ≠ 0
  have : s ≠ 0 := by simpa using h 0
  rw [sq_sub_sq, ← neg_sub _ s, add_comm s]; field_simp; /-> ⊢ s * 2 = -(-(↑n + 1 + s) + (↑n + 1 - s)) -/ ring

lemma tan_sum {s : ℝ} (h : Frac s) : HasSum (fun n : ℕ => 1 / ((2 * (n : ℝ) + 1) ^ 2 - s ^ 2)) (π * tau s / 4) := by
  have h2 : Frac (s / 2) := fun k hk => h (2 * k) (by push_cast; /-> k : ℤ;  hk : s / 2 = ↑k  ⊢ s = 2 * ↑k -/ linarith)
  have z := cot_sum h
  --> z : HasSum (fun n => 1 / ((↑n + 1) ^ 2 - s ^ 2)) ((π * (π * s).cot - 1 / s) / (-2 * s))
  have od := ((cot_sum h2).div_const 4).congr_fun (g := fun n : ℕ => 1 / ((((2 * n + 1 : ℕ) : ℝ) + 1) ^ 2 - s ^ 2))
    fun n => by rw [div_div]; push_cast; /-> n : ℕ  ⊢ 1 / ((2 * ↑n + 1 + 1) ^ 2 - s ^ 2) = 1 / (((↑n + 1) ^ 2 - (s / 2) ^ 2) * 4) -/ ring
  --> od : HasSum (fun n => 1 / ((↑(2 * n + 1) + 1) ^ 2 - s ^ 2)) ((π * (π * (s / 2)).cot - 1 / (s / 2)) / (-2 * (s / 2)) / 4)
  obtain ⟨t, ev⟩ : Summable fun n : ℕ => 1 / ((((2 * n : ℕ) : ℝ) + 1) ^ 2 - s ^ 2) :=
    z.summable.comp_injective (i := fun n => 2 * n) fun a b h => by simpa using h
  have e := sub_eq_of_eq_add (z.unique (HasSum.even_add_odd ev od))
  --> e : (π * (π * s).cot - 1 / s) / (-2 * s) - (π * (π * (s / 2)).cot - 1 / (s / 2)) / (-2 * (s / 2)) / 4 = t
  have : t = π * tau s / 4 := by
    have s0 : s ≠ 0 := by simpa using h 0
    have n := h.sin
    --> n : sin (π * s) ≠ 0
    rw [← e, tau, ← mul_div_assoc]
    --> ⊢ (π * (π * s).cot - 1 / s) / (-2 * s) - (π * (π * s / 2).cot - 1 / (s / 2)) / (-2 * (s / 2)) / 4 = π * (sin (π * s / 2) / cos (π * s / 2) / s) / 4
    rw [show π * s = 2 * (π * s / 2) by ring] at n ⊢
    --> n : sin (2 * (π * s / 2)) ≠ 0
    --> ⊢ (π * (2 * (π * s / 2)).cot - 1 / s) / (-2 * s) - (π * (2 * (π * s / 2) / 2).cot - 1 / (s / 2)) / (-2 * (s / 2)) / 4 = π * (sin (2 * (π * s / 2) / 2) / cos (2 * (π * s / 2) / 2) / s) / 4
    generalize π * s / 2 = y at n
    --> y : ℝ;  n : sin (2 * y) ≠ 0
    --> ⊢ (π * (2 * y).cot - 1 / s) / (-2 * s) - (π * (2 * y / 2).cot - 1 / (s / 2)) / (-2 * (s / 2)) / 4 = π * (sin (2 * y / 2) / cos (2 * y / 2) / s) / 4
    rw [sin_two_mul] at n
    --> n : 2 * sin y * cos y ≠ 0
    have := right_ne_zero_of_mul n
    --> this : cos y ≠ 0
    have := right_ne_zero_of_mul (left_ne_zero_of_mul n)
    --> this : sin y ≠ 0
    rw [show 2 * y / 2 = y by ring, cot_eq_cos_div_sin, cot_eq_cos_div_sin, sin_two_mul, cos_two_mul']
    --> ⊢ (π * ((cos y ^ 2 - sin y ^ 2) / (2 * sin y * cos y)) - 1 / s) / (-2 * s) - (π * (cos y / sin y) - 1 / (s / 2)) / (-2 * (s / 2)) / 4 = π * (sin y / cos y / s) / 4
    field_simp; /-> ⊢ -((π * (cos y ^ 2 - sin y ^ 2) * s - cos y * sin y * 2) * 4) - -(cos y * 2 ^ 2 * (π * cos y * s - sin y * 2)) = π * sin y ^ 2 * 2 ^ 2 * s -/ ring
  simpa [this] using ev

lemma green {n ν θ : ℝ} (h1 : 0 < n + ν) (h2 : n - ν ≠ 0) (hθ : 0 < θ) :
    HasInt (fun s => (exp (-n * |θ - s|) - exp (-n * |θ + s|)) * exp (-ν * s))
      (2 * n * (exp (-ν * θ) - exp (-n * θ)) / (n ^ 2 - ν ^ 2)) := by
  have ea : EqOn (fun s => exp (-n * |θ - s|) * exp (-ν * s)) (fun s => exp ((n - ν) * s + -n * θ)) (uIcc 0 θ) :=
    fun s hs => by
      --> s : ℝ;  hs : s ∈ uIcc 0 θ
      --> ⊢ (fun s => rexp (-n * |θ - s|) * rexp (-ν * s)) s = (fun s => rexp ((n - ν) * s + -n * θ)) s
      rw [uIcc_of_le hθ.le] at hs
      --> hs : s ∈ Icc 0 θ
      simp only [abs_of_nonneg (sub_nonneg.2 hs.2), ← exp_add]; /-> ⊢ rexp (-n * (θ - s) + -ν * s) = rexp ((n - ν) * s + -n * θ) -/ ring_nf
  have eb : EqOn (fun s => exp (n * θ) * exp (-(n + ν) * s)) (fun s => exp (-n * |θ - s|) * exp (-ν * s)) (Ioi θ) :=
    fun s (hs : θ < s) => by simp only [abs_of_neg (sub_neg.2 hs), ← exp_add]; /-> s : ℝ;  hs : θ < s  ⊢ rexp (n * θ + -(n + ν) * s) = rexp (-n * -(θ - s) + -ν * s) -/ ring_nf
  have ia : IntegrableOn (fun s => exp (-n * |θ - s|) * exp (-ν * s)) (Ioc 0 θ) :=
    Continuous.integrableOn_Ioc (by fun_prop)
  have ib := IntegrableOn.congr_fun ((integrableOn_exp_mul_Ioi (neg_lt_zero.2 h1) θ).const_mul (exp (n * θ))) eb
    measurableSet_Ioi
  --> ib : IntegrableOn (fun s => rexp (-n * |θ - s|) * rexp (-ν * s)) (Ioi θ) volume
  have a : HasInt (fun s => exp (-n * |θ - s|) * exp (-ν * s))
      ((exp (-ν * θ) - exp (-n * θ)) / (n - ν) + exp (-ν * θ) / (n + ν)) := by
    rw [HasInt, ← Ioc_union_Ioi_eq_Ioi hθ.le]
    --> ⊢ IntegrableOn … (Ioc 0 θ ∪ Ioi θ) volume ∧ ∫ (x : ℝ) in Ioc 0 θ ∪ Ioi θ, rexp (-n * |θ - x|) * rexp (-ν * x) = … + rexp (-ν * θ) / (n + ν)
    refine ⟨ia.union ib, ?_⟩
    --> ⊢ ∫ (x : ℝ) in Ioc 0 θ ∪ Ioi θ, rexp (-n * |θ - x|) * rexp (-ν * x) = (rexp (-ν * θ) - rexp (-n * θ)) / (n - ν) + rexp (-ν * θ) / (n + ν)
    rw [setIntegral_union Ioc_disjoint_Ioi_same measurableSet_Ioi ia ib, ← intervalIntegral.integral_of_le hθ.le,
      intervalIntegral.integral_congr ea, intervalIntegral.integral_comp_mul_add exp h2, integral_exp,
      ← setIntegral_congr_fun measurableSet_Ioi eb, integral_const_mul, integral_exp_mul_Ioi (neg_lt_zero.2 h1),
      neg_div_neg_eq, ← mul_div_assoc, ← exp_add, smul_eq_mul]
    --> ⊢ (n - ν)⁻¹ * (rexp ((n - ν) * θ + -n * θ) - rexp ((n - ν) * 0 + -n * θ)) + rexp (n * θ + -(n + ν) * θ) / (n + ν) = …
    ring_nf
  refine (a.add ((hasInt_exp h1).mul (-exp (-n * θ)))).congr (fun s hs => ?_) ?_
  --> s : ℝ;  hs : 0 < s  ⊢ rexp (-n * |θ - s|) * rexp (-ν * s) + -rexp (-n * θ) * rexp (-(n + ν) * s) = …
  · simp only [abs_of_pos (add_pos hθ hs), sub_mul, neg_mul, ← exp_add]; /-> ⊢ rexp (-(n * |θ - s|) + -(ν * s)) + -rexp (-(n * θ) + -((n + ν) * s)) = rexp (-(n * |θ - s|) + -(ν * s)) - rexp (-(n * (θ + s)) + -(ν * s)) -/ ring_nf
  --> ⊢ (rexp (-ν * θ) - rexp (-n * θ)) / (n - ν) + rexp (-ν * θ) / (n + ν) + -rexp (-n * θ) * (1 / (n + ν)) = … / (n ^ 2 - ν ^ 2)
  · rw [sq_sub_sq]; field_simp; /-> ⊢ (rexp (-(ν * θ)) - rexp (-(θ * n))) * (n + ν) + rexp (-(ν * θ)) * (n - ν) + -(rexp (-(θ * n)) * (n - ν)) = n * (rexp (-(ν * θ)) - rexp (-(θ * n))) * 2 -/ ring

lemma Q0_sinh {a b : ℝ} (h1 : a - b ≠ 0) (h2 : a + b ≠ 0) : Q0 (sinh a) (sinh b) = ell (a - b) - ell (a + b) := by
  have s1 : sinh ((a - b) / 2) ≠ 0 := by simpa using h1
  have s2 : sinh ((a + b) / 2) ≠ 0 := by simpa using h2
  have ea := sinh_add ((a + b) / 2) ((a - b) / 2)
  --> ea : sinh ((a + b) / 2 + (a - b) / 2) = sinh ((a + b) / 2) * cosh ((a - b) / 2) + cosh ((a + b) / 2) * sinh ((a - b) / 2)
  have eb := sinh_sub ((a + b) / 2) ((a - b) / 2)
  --> eb : sinh ((a + b) / 2 - (a - b) / 2) = sinh ((a + b) / 2) * cosh ((a - b) / 2) - cosh ((a + b) / 2) * sinh ((a - b) / 2)
  rw [show (a + b) / 2 + (a - b) / 2 = a by ring] at ea
  --> ea : sinh a = sinh ((a + b) / 2) * cosh ((a - b) / 2) + cosh ((a + b) / 2) * sinh ((a - b) / 2)
  rw [show (a + b) / 2 - (a - b) / 2 = b by ring] at eb
  --> eb : sinh b = sinh ((a + b) / 2) * cosh ((a - b) / 2) - cosh ((a + b) / 2) * sinh ((a - b) / 2)
  rw [Q0, show sinh a + sinh b = 2 * sinh ((a + b) / 2) * cosh ((a - b) / 2) by linarith,
    show sinh a - sinh b = 2 * sinh ((a - b) / 2) * cosh ((a + b) / 2) by linarith,
    log_mul (by positivity) (cosh_pos _).ne', log_mul (by positivity) (cosh_pos _).ne', log_mul two_ne_zero s1,
    log_mul two_ne_zero s2, ell, ell]
  --> ⊢ log 2 + log (sinh ((a + b) / 2)) + log (cosh ((a - b) / 2)) - (log 2 + log (sinh ((a - b) / 2)) + log (cosh ((a + b) / 2))) = log (cosh ((a - b) / 2)) - log (sinh ((a - b) / 2)) - (log (cosh ((a + b) / 2)) - log (sinh ((a + b) / 2)))
  ring

lemma on_exp {ν θ : ℝ} (h : Frac ν) (h1 : -1 < ν) (hθ : 0 < θ) :
    ∃ R, HasSum (fun n : ℕ => 4 * exp (-(2 * n + 1) * θ) / (2 * n + 1) *
        (((2 * n + 1 - ν)⁻¹ + (2 * n + 1 + ν)⁻¹) / 2)) R ∧
      HasInt (fun s => Q0 (sinh θ) (sinh s) * exp (-ν * s)) (π * tau ν * exp (-ν * θ) - R) := by
  have t := tan_sum h
  --> t : HasSum (fun n => 1 / ((2 * ↑n + 1) ^ 2 - ν ^ 2)) (π * tau ν / 4)
  obtain ⟨R, hR⟩ : Summable fun n : ℕ => exp (-(2 * n + 1) * θ) * (1 / ((2 * (n : ℝ) + 1) ^ 2 - ν ^ 2)) :=
    t.summable.norm.of_norm_bounded fun n => by
      --> n : ℕ
      --> ⊢ ‖rexp (-(2 * ↑n + 1) * θ) * (1 / ((2 * ↑n + 1) ^ 2 - ν ^ 2))‖ ≤ ‖1 / ((2 * ↑n + 1) ^ 2 - ν ^ 2)‖
      rw [norm_mul]; refine mul_le_of_le_one_left (norm_nonneg _) ?_
      --> ⊢ ‖rexp (-(2 * ↑n + 1) * θ)‖ ≤ 1
      rw [norm_of_nonneg (exp_pos _).le, exp_le_one_iff, neg_mul, neg_nonpos]; /-> ⊢ 0 ≤ (2 * ↑n + 1) * θ -/ positivity
  refine ⟨4 * R, (hR.mul_left 4).congr_fun fun n => ?_, ?_⟩
  --> n : ℕ  ⊢ … = 4 * (rexp (-(2 * ↑n + 1) * θ) * (1 / ((2 * ↑n + 1) ^ 2 - ν ^ 2)))
  · rw [← h.split (2 * n + 1) (by simp)]; /-> ⊢ … * ((2 * ↑n + 1) / ((2 * ↑n + 1) ^ 2 - ν ^ 2)) = … -/ field_simp
  --> ⊢ HasInt (fun s => Q0 (sinh θ) (sinh s) * rexp (-ν * s)) (π * tau ν * rexp (-ν * θ) - 4 * R)
  refine HasInt.congr (series_int (g := fun s => Q0 (sinh θ) (sinh s) * exp (-ν * s))
    (fun n : ℕ => (green (n := 2 * n + 1) (ν := ν) (by linarith [n.cast_nonneg (α := ℝ)])
    (h.sq (2 * n + 1) (by simp)).1 hθ).mul (2 / (2 * n + 1))) ?_ ?_
    ((((t.mul_left (exp (-ν * θ))).sub hR).mul_left 4).congr_fun fun n => by field_simp; ring)) (fun _ _ => rfl) (by ring)
  --> ⊢ ∀ᵐ (x : ℝ) ∂volume.restrict (Ioi 0), ∀ (n : ℕ), 0 ≤ 2 / (2 * ↑n + 1) * ((rexp (-(2 * ↑n + 1) * |θ - x|) - rexp (-(2 * ↑n + 1) * |θ + x|)) * rexp (-ν * x))
  · filter_upwards [ae_pos_ne θ] with s hs n
    --> s : ℝ;  hs : 0 < s ∧ s ≠ θ;  n : ℕ
    --> ⊢ 0 ≤ 2 / (2 * ↑n + 1) * ((rexp (-(2 * ↑n + 1) * |θ - s|) - rexp (-(2 * ↑n + 1) * |θ + s|)) * rexp (-ν * s))
    refine mul_nonneg (by positivity) (mul_nonneg (sub_nonneg.2 ?_) (exp_pos _).le)
    --> ⊢ rexp (-(2 * ↑n + 1) * |θ + s|) ≤ rexp (-(2 * ↑n + 1) * |θ - s|)
    have : |θ - s| ≤ |θ + s| := abs_le_abs (by linarith) (by linarith)
    rw [exp_le_exp]; /-> ⊢ -(2 * ↑n + 1) * |θ + s| ≤ -(2 * ↑n + 1) * |θ - s| -/ nlinarith [n.cast_nonneg (α := ℝ)]
  --> ⊢ ∀ᵐ (x : ℝ) ∂volume.restrict (Ioi 0), HasSum (fun n => 2 / (2 * ↑n + 1) * ((rexp (-(2 * ↑n + 1) * |θ - x|) - rexp (-(2 * ↑n + 1) * |θ + x|)) * rexp (-ν * x))) (Q0 (sinh θ) (sinh x) * rexp (-ν * x))
  · filter_upwards [ae_pos_ne θ] with s hs
    --> s : ℝ;  hs : 0 < s ∧ s ≠ θ
    --> ⊢ HasSum (fun n => 2 / (2 * ↑n + 1) * ((rexp (-(2 * ↑n + 1) * |θ - s|) - rexp (-(2 * ↑n + 1) * |θ + s|)) * rexp (-ν * s))) (Q0 (sinh θ) (sinh s) * rexp (-ν * s))
    have a := sub_ne_zero.2 hs.2.symm
    --> a : θ - s ≠ 0
    have b := (add_pos hθ hs.1).ne'
    --> b : θ + s ≠ 0
    rw [Q0_sinh a b]
    --> ⊢ HasSum … ((ell (θ - s) - ell (θ + s)) * rexp (-ν * s))
    exact (((ell_sum a).sub (ell_sum b)).mul_right _).congr_fun fun n => by ring

lemma HasInt.of_sinh {g : ℝ → ℝ} {a : ℝ} (h : HasInt (fun s => cosh s * g (sinh s)) a) : HasInt g a := by
  have im : sinh '' Ioi 0 = Ioi 0 := by simpa using sinhOrderIso.image_Ioi 0
  have d : ∀ s ∈ Ioi (0 : ℝ), HasDerivWithinAt sinh (cosh s) (Ioi 0) s := fun s _ => (hasDerivAt_sinh s).hasDerivWithinAt
  rw [HasInt, ← im, integrableOn_image_iff_integrableOn_abs_deriv_smul measurableSet_Ioi d sinh_injective.injOn,
    integral_image_eq_integral_abs_deriv_smul measurableSet_Ioi d sinh_injective.injOn]
  --> ⊢ IntegrableOn (fun x => |cosh x| • g (sinh x)) (Ioi 0) volume ∧ ∫ (x : ℝ) in Ioi 0, |cosh x| • g (sinh x) = a
  simp only [abs_of_pos (cosh_pos _)]; /-> ⊢ IntegrableOn (fun x => cosh x • g (sinh x)) (Ioi 0) volume ∧ ∫ (x : ℝ) in Ioi 0, cosh x • g (sinh x) = a -/ exact h

lemma En_sinh (s : ℝ) : En (sinh s) = cosh s := by rw [En, ← cosh_arsinh, arsinh_sinh]

def basis (ν x : ℝ) : ℝ := (En x + 1) / En x * exp (-ν * arsinh x)

/-- The coefficients of the residual at the exponents `ν - 1 + m`. -/
def pc (l ν : ℝ) (m : ℕ) : ℝ :=
  let t := fun i : ℕ => tau (ν - 2 + i)
  if m = 2 then 1 - 2 * l - gg * π * (t 2 / 2 + (t 1 + t 3) / 4)
  else if m % 2 = 1 then 1 - l - gg * π * ((t m + t 2) / 2)
  else 1 / 2 - gg * π * (t (m / 2 + 1) / 4 + (t m + t 2) / 8)

/-- The coefficients of the residual at the exponents `2 n + m`. -/
def ic (H : ℕ → ℝ) (n m : ℕ) : ℝ :=
  gg / (2 * n + 1) *
    if m = 2 then 2 * (H (2 * n + 1) + H (2 * n) + H (2 * n + 2)) + (H (2 * n - 1) + H (2 * n + 3)) / 2
    else if m % 2 = 1 then 2 * H (2 * n + 1) + H (2 * n) + H (2 * n + 2)
    else if n + m = 0 then 0 else H (2 * n + 1) / 2

lemma on_basis {ν θ : ℝ} (l : ℝ) (h : Frac ν) (h1 : 1 < ν) (hθ : 0 < θ) :
    ∃ k0 k1, HasInt (fun q => Q0 (sinh θ) q * basis ν q) k0 ∧ HasInt (fun q => Q1 (sinh θ) q * (tt q * basis ν q)) k1 ∧
      HasSum (fun n : ℕ => ∑ m ∈ Finset.range 5, ic (fun k => k / (k ^ 2 - ν ^ 2)) n m * exp (-(2 * n + m) * θ))
        (exp (-θ) * (cosh θ + 1) * (Wt l (sinh θ) * basis ν (sinh θ) - gg * (k0 + tt (sinh θ) * k1)) -
          ∑ m ∈ Finset.range 5, pc l ν m * exp (-(ν - 1 + m) * θ)) := by
  choose R hR hJ using fun i : ℕ => on_exp (h.add (i - 2) (t := ν - 2 + i) (by push_cast; /-> i : ℕ  ⊢ ν - 2 + ↑i = ν + (↑i - 2) -/ ring))
    (by linarith [i.cast_nonneg (α := ℝ)]) hθ
  --> R : ℕ → ℝ
  --> hR : ∀ (i : ℕ), HasSum (fun n => 4 * rexp (-(2 * ↑n + 1) * θ) / (2 * ↑n + 1) * (((2 * ↑n + 1 - (ν - 2 + ↑i))⁻¹ + (2 * ↑n + 1 + (ν - 2 + ↑i))⁻¹) / 2)) (R i)
  --> hJ : ∀ (i : ℕ), HasInt (fun s => Q0 (sinh θ) (sinh s) * rexp (-(ν - 2 + ↑i) * s)) (π * tau (ν - 2 + ↑i) * rexp (-(ν - 2 + ↑i) * θ) - R i)
  have S0 : 0 < sinh θ := sinh_pos_iff.2 hθ
  have ex : ∀ (i : ℕ) s, exp (-(ν - 2 + i) * s) = exp (-ν * s) * exp s ^ 2 / exp s ^ i := fun i s => by
    --> i : ℕ;  s : ℝ  ⊢ rexp (-(ν - 2 + ↑i) * s) = rexp (-ν * s) * rexp s ^ 2 / rexp s ^ i
    simp only [← exp_nat_mul, ← exp_add, ← exp_sub]; push_cast; /-> ⊢ rexp (-(ν - 2 + ↑i) * s) = rexp (-ν * s + 2 * s - ↑i * s) -/ ring_nf
  obtain ⟨J, eJ⟩ : ∃ J : ℕ → ℝ, ∀ i : ℕ, π * tau (ν - 2 + i) * exp (-(ν - 2 + i) * θ) - R i = J i := ⟨_, fun _ => rfl⟩
  simp only [eJ] at hJ
  --> hJ : ∀ (i : ℕ), HasInt (fun s => Q0 (sinh θ) (sinh s) * rexp (-(ν - 2 + ↑i) * s)) (J i)
  have m1 := hasInt_exp (b := ν - 2 + (1 : ℕ)) (by push_cast; /-> ⊢ 0 < ν - 2 + 1 -/ linarith)
  --> m1 : HasInt (fun x => rexp (-(ν - 2 + ↑1) * x)) (1 / (ν - 2 + ↑1))
  have m3 := hasInt_exp (b := ν - 2 + (3 : ℕ)) (by push_cast; /-> ⊢ 0 < ν - 2 + 3 -/ linarith)
  --> m3 : HasInt (fun x => rexp (-(ν - 2 + ↑3) * x)) (1 / (ν - 2 + ↑3))
  refine ⟨J 2 + 1 / 2 * (J 1 + J 3), 1 / sinh θ * ((sinh θ ^ 2 / 2 - 1 / 4) * J 2 + 1 / 8 * (J 0 + J 4)) + 1 / (1 - ν ^ 2),
    .of_sinh (((hJ 2).add (((hJ 1).add (hJ 3)).mul _)).congr (fun s hs => ?_) rfl),
    .of_sinh ((((((hJ 2).mul (sinh θ ^ 2 / 2 - 1 / 4)).add (((hJ 0).add (hJ 4)).mul (1 / 8))).mul (1 / sinh θ)).add
      ((m1.mul (-1 / 2)).add (m3.mul (1 / 2)))).congr (fun s hs => ?_) ?_), ?_⟩
  --> s : ℝ;  hs : 0 < s
  --> ⊢ Q0 (sinh θ) (sinh s) * rexp (-(ν - 2 + ↑2) * s) + 1 / 2 * (Q0 (sinh θ) (sinh s) * rexp (-(ν - 2 + ↑1) * s) + Q0 (sinh θ) (sinh s) * rexp (-(ν - 2 + ↑3) * s)) = cosh s * (Q0 (sinh θ) (sinh s) * basis ν (sinh s))
  · simp only [ex, basis, En_sinh, arsinh_sinh, cosh_eq, exp_neg s]; field_simp; /-> ⊢ Q0 (sinh θ) (sinh s) * (rexp s * 2 + (rexp s ^ 2 + 1)) = Q0 (sinh θ) (sinh s) * (rexp s ^ 2 + 1 + rexp s * 2) -/ ring
  --> s : ℝ;  hs : 0 < s
  --> ⊢ 1 / sinh θ * ((sinh θ ^ 2 / 2 - 1 / 4) * (Q0 (sinh θ) (sinh s) * rexp (-(ν - 2 + ↑2) * s)) + 1 / 8 * (Q0 (sinh θ) (sinh s) * rexp (-(ν - 2 + ↑0) * s) + Q0 (sinh θ) (sinh s) * rexp (-(ν - 2 + ↑4) * s))) + (-1 / 2 * rexp (-(ν - 2 + ↑1) * s) + 1 / 2 * rexp (-(ν - 2 + ↑3) * s)) = cosh s * (Q1 (sinh θ) (sinh s) * (tt (sinh s) * basis ν (sinh s)))
  · have := sinh_pos_iff.2 hs
    --> this : 0 < sinh s
    have := cosh_pos s
    --> this : 0 < cosh s
    trans ((sinh θ ^ 2 + sinh s ^ 2) / (2 * sinh θ) * Q0 (sinh θ) (sinh s) - sinh s) * exp (-ν * s)
    --> ⊢ … = ((sinh θ ^ 2 + sinh s ^ 2) / (2 * sinh θ) * Q0 (sinh θ) (sinh s) - sinh s) * rexp (-ν * s)
    · generalize Q0 _ _ = Q
      --> Q : ℝ
      --> ⊢ 1 / sinh θ * ((sinh θ ^ 2 / 2 - 1 / 4) * (Q * rexp (-(ν - 2 + ↑2) * s)) + 1 / 8 * (Q * rexp (-(ν - 2 + ↑0) * s) + Q * rexp (-(ν - 2 + ↑4) * s))) + … = (… * Q - sinh s) * rexp (-ν * s)
      simp only [ex, sinh_eq s, exp_neg s]; field_simp; /-> ⊢ 2 ^ 2 * (Q * ((sinh θ ^ 2 * 4 - 2) * rexp s ^ 2 * 8 + 2 * 4 * (rexp s ^ 4 + 1)) + sinh θ * 4 * rexp s * 8 * (-rexp s ^ 2 + 1)) = 4 * 8 * (Q * (sinh θ ^ 2 * 2 ^ 2 * rexp s ^ 2 + (rexp s ^ 2 - 1) ^ 2) - sinh θ * 2 ^ 2 * rexp s * (rexp s ^ 2 - 1)) -/ ring
    --> ⊢ ((sinh θ ^ 2 + sinh s ^ 2) / (2 * sinh θ) * Q0 (sinh θ) (sinh s) - sinh s) * rexp (-ν * s) = …
    · simp only [basis, Q1, tt, En_sinh, arsinh_sinh]; /-> ⊢ … = cosh s * (((sinh θ ^ 2 + sinh s ^ 2) / (2 * sinh θ * sinh s) * Q0 (sinh θ) (sinh s) - 1) * (sinh s / (cosh s + 1) * ((cosh s + 1) / cosh s * rexp (-ν * s)))) -/ field_simp
  --> ⊢ 1 / sinh θ * ((sinh θ ^ 2 / 2 - 1 / 4) * J 2 + 1 / 8 * (J 0 + J 4)) + (-1 / 2 * (1 / (ν - 2 + ↑1)) + 1 / 2 * (1 / (ν - 2 + ↑3))) = 1 / sinh θ * ((sinh θ ^ 2 / 2 - 1 / 4) * J 2 + 1 / 8 * (J 0 + J 4)) + 1 / (1 - ν ^ 2)
  · congr 1
    --> ⊢ -1 / 2 * (1 / (ν - 2 + ↑1)) + 1 / 2 * (1 / (ν - 2 + ↑3)) = 1 / (1 - ν ^ 2)
    have := h.split 1 (x := 1) (by simp)
    --> this : 1 / (1 ^ 2 - ν ^ 2) = ((1 - ν)⁻¹ + (1 + ν)⁻¹) / 2
    rw [one_pow] at this
    --> this : 1 / (1 - ν ^ 2) = ((1 - ν)⁻¹ + (1 + ν)⁻¹) / 2
    rw [this, ← neg_sub ν 1, inv_neg]; push_cast; /-> ⊢ -1 / 2 * (1 / (ν - 2 + 1)) + 1 / 2 * (1 / (ν - 2 + 3)) = (-(ν - 1)⁻¹ + (1 + ν)⁻¹) / 2 -/ ring_nf
  --> ⊢ HasSum … (rexp (-θ) * (cosh θ + 1) * (Wt l (sinh θ) * basis ν (sinh θ) - gg * (J 2 + 1 / 2 * (J 1 + J 3) + tt (sinh θ) * (1 / sinh θ * ((sinh θ ^ 2 / 2 - 1 / 4) * J 2 + 1 / 8 * (J 0 + J 4)) + 1 / (1 - ν ^ 2)))) - …)
  have s := (((((hR 2).add (((hR 1).add (hR 3)).mul_left (1 / 2))).mul_left (cosh θ + 1)).add
    (((hR 2).mul_left (sinh θ ^ 2 / 2 - 1 / 4)).add (((hR 0).add (hR 4)).mul_left (1 / 8)))).sub
    (hasSum_ite_eq 0 (sinh θ * (1 / (1 ^ 2 - ν ^ 2))))).mul_left (gg * exp (-θ))
  have cg : ∀ {f g : ℕ → ℝ} {a b : ℝ}, HasSum f a → (∀ n, g n = f n) → b = a → HasSum g b :=
    fun h e1 e2 => e2 ▸ h.congr_fun e1
  refine cg s (fun n => ?_) ?_
  --> n : ℕ  ⊢ (long)
  · have e2 : ∀ m : ℕ, exp (-(2 * n + m) * θ) = exp (-(2 * n + 1) * θ) * exp θ / exp θ ^ m := fun m => by
      --> m : ℕ  ⊢ rexp (-(2 * ↑n + ↑m) * θ) = rexp (-(2 * ↑n + 1) * θ) * rexp θ / rexp θ ^ m
      simp only [← exp_nat_mul, ← exp_add, ← exp_sub]; /-> ⊢ rexp (-(2 * ↑n + ↑m) * θ) = rexp (-(2 * ↑n + 1) * θ + θ - ↑m * θ) -/ ring_nf
    obtain ⟨H, hH⟩ : ∃ H : ℝ → ℝ, ∀ x, H x = ((x - ν)⁻¹ + (x + ν)⁻¹) / 2 := ⟨_, fun _ => rfl⟩
    have sp : ∀ k : ℕ, k / (k ^ 2 - ν ^ 2) = H k := fun k => by rw [hH, h.split k (by simp)]
    have n0 : (0 : ℝ) < 2 * n + 1 := by positivity
    trans gg * exp (-θ) * (4 * exp (-(2 * n + 1) * θ) / (2 * n + 1) *
      ((cosh θ + 1) * (H (2 * n + 1) + (H (2 * n) + H (2 * n + 2)) / 2) + (sinh θ ^ 2 / 2 - 1 / 4) * H (2 * n + 1) +
        (H (2 * n - 1) + H (2 * n + 3)) / 8) - if n = 0 then sinh θ * H 1 else 0)
    --> ⊢ … = gg * rexp (-θ) * (4 * rexp (-(2 * ↑n + 1) * θ) / (2 * ↑n + 1) * ((cosh θ + 1) * (H (2 * ↑n + 1) + (H (2 * ↑n) + H (2 * ↑n + 2)) / 2) + (sinh θ ^ 2 / 2 - 1 / 4) * H (2 * ↑n + 1) + (H (2 * ↑n - 1) + H (2 * ↑n + 3)) / 8) - if n = 0 then sinh θ * H 1 else 0)
    · simp only [sp, e2]
      --> ⊢ ∑ x ∈ Finset.range 5, ic (fun k => H ↑k) n x * (rexp (-(2 * ↑n + 1) * θ) * rexp θ / rexp θ ^ x) = …
      generalize hX : exp (-(2 * n + 1) * θ) = X
      --> X : ℝ;  hX : rexp (-(2 * ↑n + 1) * θ) = X
      --> ⊢ ∑ x ∈ Finset.range 5, ic (fun k => H ↑k) n x * (X * rexp θ / rexp θ ^ x) = gg * rexp (-θ) * (4 * X / (2 * ↑n + 1) * … - if n = 0 then sinh θ * H 1 else 0)
      simp only [cosh_eq, sinh_eq, exp_neg θ]
      --> ⊢ … = gg * (rexp θ)⁻¹ * (4 * X / (2 * ↑n + 1) * (((rexp θ + (rexp θ)⁻¹) / 2 + 1) * … + (((rexp θ - (rexp θ)⁻¹) / 2) ^ 2 / 2 - 1 / 4) * H (2 * ↑n + 1) + …) - if n = 0 then (rexp θ - (rexp θ)⁻¹) / 2 * H 1 else 0)
      rcases Nat.eq_zero_or_pos n with rfl | hn
      --> e2 : ∀ (m : ℕ), rexp (-(2 * ↑0 + ↑m) * θ) = rexp (-(2 * ↑0 + 1) * θ) * rexp θ / rexp θ ^ m
      --> n0 : 0 < 2 * ↑0 + 1;  hX : rexp (-(2 * ↑0 + 1) * θ) = X
      --> ⊢ ∑ x ∈ Finset.range 5, ic (fun k => H ↑k) 0 x * (X * rexp θ / rexp θ ^ x) = gg * (rexp θ)⁻¹ * (4 * X / (2 * ↑0 + 1) * (((rexp θ + (rexp θ)⁻¹) / 2 + 1) * (H (2 * ↑0 + 1) + (H (2 * ↑0) + H (2 * ↑0 + 2)) / 2) + … * H (2 * ↑0 + 1) + (H (2 * ↑0 - 1) + H (2 * ↑0 + 3)) / 8) - if 0 = 0 then (rexp θ - (rexp θ)⁻¹) / 2 * H 1 else 0)
      · obtain rfl : (exp θ)⁻¹ = X := by simpa [exp_neg] using hX
        --> ⊢ ∑ x ∈ Finset.range 5, ic (fun k => H ↑k) 0 x * ((rexp θ)⁻¹ * rexp θ / rexp θ ^ x) = gg * (rexp θ)⁻¹ * (4 * (rexp θ)⁻¹ / (2 * ↑0 + 1) * … - …)
        have a : H 0 = 0 := by simp [hH]
        have b : H (-1) = -H 1 := by
          rw [hH, hH, show -1 - ν = -(1 + ν) by ring, show -1 + ν = -(1 - ν) by ring, inv_neg, inv_neg]; /-> ⊢ (-(1 + ν)⁻¹ + -(1 - ν)⁻¹) / 2 = -(((1 - ν)⁻¹ + (1 + ν)⁻¹) / 2) -/ ring
        simp [Finset.sum_range_succ, ic, a, b]; field_simp; /-> ⊢ gg * 2 ^ 2 * (rexp θ * (rexp θ * (2 * (2 * H 1 + H 2) * rexp θ + (2 ^ 2 * (H 1 + H 2) + H 3)) + 2 * (2 * H 1 + H 2)) + H 1) * 8 = gg * ((2 * (2 * H 1 + H 2) * rexp θ * 4 * (rexp θ ^ 2 + 1 + 2 * rexp θ) + H 1 * (4 * (rexp θ ^ 2 - 1) ^ 2 - 2 ^ 3 * rexp θ ^ 2)) * 8 + 2 ^ 3 * rexp θ ^ 2 * 4 * (-H 1 + H 3) - 2 ^ 2 * H 1 * rexp θ ^ 2 * (rexp θ ^ 2 - 1) * 8) -/ ring
      --> hn : n > 0
      · simp [Finset.sum_range_succ, ic, hn.ne', Nat.cast_sub (by omega : 1 ≤ 2 * n)]; field_simp; ring
    · rw [h.split 1 (x := 1) (by simp), ← hH 1]
      generalize (if n = 0 then sinh θ * H 1 else 0) = y
      --> y : ℝ  ⊢ (long)
      generalize 4 * exp (-(2 * n + 1) * θ) / (2 * n + 1) = X
      --> X : ℝ  ⊢ (long)
      simp only [hH]; push_cast; ring_nf
  --> ⊢ … - … = gg * rexp (-θ) * ((cosh θ + 1) * (R 2 + 1 / 2 * (R 1 + R 3)) + ((sinh θ ^ 2 / 2 - 1 / 4) * R 2 + 1 / 8 * (R 0 + R 4)) - sinh θ * (1 / (1 ^ 2 - ν ^ 2)))
  · have C0 := cosh_pos θ
    --> C0 : 0 < cosh θ
    have w : Wt l (sinh θ) * basis ν (sinh θ) = 2 * (cosh θ - l) * exp (-ν * θ) := by
      simp only [Wt, basis, tt, En_sinh, arsinh_sinh, div_pow, sinh_sq]; field_simp; /-> ⊢ (cosh θ - l) * ((cosh θ + 1) ^ 2 + (cosh θ ^ 2 - 1)) = cosh θ * (cosh θ - l) * (cosh θ + 1) * 2 -/ ring
    have t : ∀ a b c d : ℝ, exp (-θ) * (cosh θ + 1) * (a - gg * (b + tt (sinh θ) * (1 / sinh θ * c + d))) =
        exp (-θ) * ((cosh θ + 1) * (a - gg * b) - gg * (c + sinh θ * d)) := fun a b c d => by
      --> a b c d : ℝ
      --> ⊢ rexp (-θ) * (cosh θ + 1) * (a - gg * (b + tt (sinh θ) * (1 / sinh θ * c + d))) = rexp (-θ) * ((cosh θ + 1) * (a - gg * b) - gg * (c + sinh θ * d))
      simp only [tt, En_sinh]; field_simp; /-> ⊢ (cosh θ + 1) * a - gg * ((cosh θ + 1) * b + (c + sinh θ * d)) = (cosh θ + 1) * (a - gg * b) - gg * (c + sinh θ * d) -/ ring
    have e2 : ∀ m : ℕ, exp (-(ν - 1 + m) * θ) = exp (-ν * θ) * exp θ / exp θ ^ m := fun m => by
      --> m : ℕ  ⊢ rexp (-(ν - 1 + ↑m) * θ) = rexp (-ν * θ) * rexp θ / rexp θ ^ m
      simp only [← exp_nat_mul, ← exp_add, ← exp_sub]; /-> ⊢ rexp (-(ν - 1 + ↑m) * θ) = rexp (-ν * θ + θ - ↑m * θ) -/ ring_nf
    rw [w, t, one_pow]
    --> ⊢ rexp (-θ) * ((cosh θ + 1) * (2 * (cosh θ - l) * rexp (-ν * θ) - gg * (J 2 + 1 / 2 * (J 1 + J 3))) - gg * ((sinh θ ^ 2 / 2 - 1 / 4) * J 2 + 1 / 8 * (J 0 + J 4) + sinh θ * (1 / (1 - ν ^ 2)))) - … = gg * rexp (-θ) * (… - sinh θ * (1 / (1 - ν ^ 2)))
    obtain ⟨T, hT⟩ : ∃ T : ℕ → ℝ, ∀ i : ℕ, tau (ν - 2 + i) = T i := ⟨_, fun _ => rfl⟩
    simp only [← eJ, ex, e2, pc, hT]
    generalize exp (-ν * θ) = X
    --> X : ℝ  ⊢ (long)
    generalize 1 / (1 - ν ^ 2) = y
    --> y : ℝ  ⊢ (long)
    simp [Finset.sum_range_succ, cosh_eq, sinh_eq, exp_neg θ]; field_simp; ring

lemma ic_sum (s : Finset ℕ) (a : ℕ → ℝ) (H : ℕ → ℕ → ℝ) (n m : ℕ) :
    ic (fun k => ∑ j ∈ s, a j * H j k) n m = ∑ j ∈ s, a j * ic (H j) n m := by
  induction s using Finset.induction with
  --> ⊢ ic (fun k => ∑ j ∈ ∅, a j * H j k) n m = ∑ j ∈ ∅, a j * ic (H j) n m
  | empty => simp [ic]
  --> j : ℕ;  hj : j ∉ s;  ih : ic (fun k => ∑ j ∈ s, a j * H j k) n m = ∑ j ∈ s, a j * ic (H j) n m
  --> ⊢ ic (fun k => ∑ j ∈ insert j s, a j * H j k) n m = ∑ j ∈ insert j s, a j * ic (H j) n m
  | insert j s hj ih => simp only [Finset.sum_insert hj, ← ih]; unfold ic; split_ifs <;> ring

def wave (N : ℕ) (a ν : ℕ → ℝ) (x : ℝ) : ℝ := ∑ j ∈ Finset.range N, a j * basis (ν j) x

/-- The residual of the integral equation, as a series of exponentials. -/
theorem residual_series {N : ℕ} {a ν H : ℕ → ℝ} {θ : ℝ} (l : ℝ) (h : ∀ j, j < N → Frac (ν j) ∧ 1 < ν j) (hθ : 0 < θ)
    (hH : ∀ k, H k = ∑ j ∈ Finset.range N, a j * (k / (k ^ 2 - ν j ^ 2))) :
    HasSum (fun n : ℕ => ∑ m ∈ Finset.range 5, ic H n m * exp (-(2 * n + m) * θ))
      (exp (-θ) * (cosh θ + 1) * (Wt l (sinh θ) * wave N a ν (sinh θ) - gg * KK (wave N a ν) (sinh θ)) -
        ∑ j ∈ Finset.range N, ∑ m ∈ Finset.range 5, a j * pc l (ν j) m * exp (-(ν j - 1 + m) * θ)) := by
  choose! k0 k1 h0 h1 hs using fun j (hj : j ∈ Finset.range N) =>
    on_basis l (h j (Finset.mem_range.1 hj)).1 (h j (Finset.mem_range.1 hj)).2 hθ
  --> k0 k1 : ℕ → ℝ;  h0 : ∀ j ∈ Finset.range N, HasInt (fun q => Q0 (sinh θ) q * basis (ν j) q) (k0 j)
  --> h1 : ∀ j ∈ Finset.range N, HasInt (fun q => Q1 (sinh θ) q * (tt q * basis (ν j) q)) (k1 j)
  --> hs : ∀ j ∈ Finset.range N, HasSum (fun n => ∑ m ∈ Finset.range 5, ic (fun k => ↑k / (↑k ^ 2 - ν j ^ 2)) n m * rexp (-(2 * ↑n + ↑m) * θ)) (rexp (-θ) * (cosh θ + 1) * (Wt l (sinh θ) * basis (ν j) (sinh θ) - gg * (k0 j + tt (sinh θ) * k1 j)) - ∑ m ∈ Finset.range 5, pc l (ν j) m * rexp (-(ν j - 1 + ↑m) * θ))
  have e0 : K0 (wave N a ν) (sinh θ) = _ := ((HasInt.sum fun j hj => (h0 j hj).mul (a j)).congr
    (fun x _ => by simp only [wave, Finset.mul_sum]; exact Finset.sum_congr rfl fun _ _ => by ring) rfl).2
  --> e0 : K0 (wave N a ν) (sinh θ) = ∑ i ∈ Finset.range N, a i * k0 i
  have e1 : K1 (fun y => tt y * wave N a ν y) (sinh θ) = _ := ((HasInt.sum fun j hj => (h1 j hj).mul (a j)).congr
    (fun x _ => by simp only [wave, Finset.mul_sum]; exact Finset.sum_congr rfl fun _ _ => by ring) rfl).2
  --> e1 : K1 (fun y => tt y * wave N a ν y) (sinh θ) = ∑ i ∈ Finset.range N, a i * k1 i
  have cg : ∀ {f g : ℕ → ℝ} {a b : ℝ}, HasSum f a → (∀ n, g n = f n) → b = a → HasSum g b :=
    fun h e1 e2 => e2 ▸ h.congr_fun e1
  refine cg (hasSum_sum fun j hj => (hs j hj).mul_left (a j)) (fun n => ?_) ?_
  --> n : ℕ
  --> ⊢ … = ∑ i ∈ Finset.range N, a i * ∑ m ∈ Finset.range 5, ic (fun k => ↑k / (↑k ^ 2 - ν i ^ 2)) n m * rexp (-(2 * ↑n + ↑m) * θ)
  · rw [funext hH]
    --> ⊢ ∑ m ∈ Finset.range 5, ic (fun x => ∑ j ∈ Finset.range N, a j * (↑x / (↑x ^ 2 - ν j ^ 2))) n m * rexp (-(2 * ↑n + ↑m) * θ) = …
    simp only [ic_sum, Finset.mul_sum, Finset.sum_mul, mul_assoc]
    --> ⊢ ∑ x ∈ Finset.range 5, ∑ x_1 ∈ Finset.range N, a x_1 * (ic (fun k => ↑k / (↑k ^ 2 - ν x_1 ^ 2)) n x * rexp (-(2 * ↑n + ↑x) * θ)) = ∑ x ∈ Finset.range N, ∑ i ∈ Finset.range 5, a x * (ic (fun k => ↑k / (↑k ^ 2 - ν x ^ 2)) n i * rexp (-(2 * ↑n + ↑i) * θ))
    exact Finset.sum_comm
  --> ⊢ … - … = ∑ i ∈ Finset.range N, a i * (rexp (-θ) * (cosh θ + 1) * (Wt l (sinh θ) * basis (ν i) (sinh θ) - gg * (k0 i + tt (sinh θ) * k1 i)) - ∑ m ∈ Finset.range 5, pc l (ν i) m * rexp (-(ν i - 1 + ↑m) * θ))
  · rw [KK, e0, e1]
    --> ⊢ rexp (-θ) * (cosh θ + 1) * (Wt l (sinh θ) * wave N a ν (sinh θ) - gg * (∑ i ∈ Finset.range N, a i * k0 i + tt (sinh θ) * ∑ i ∈ Finset.range N, a i * k1 i)) - … = …
    simp only [wave, Finset.mul_sum, ← Finset.sum_add_distrib, ← Finset.sum_sub_distrib]
    --> ⊢ ∑ x ∈ Finset.range N, (rexp (-θ) * (cosh θ + 1) * (Wt l (sinh θ) * (a x * basis (ν x) (sinh θ)) - gg * (a x * k0 x + tt (sinh θ) * (a x * k1 x))) - ∑ m ∈ Finset.range 5, a x * pc l (ν x) m * rexp (-(ν x - 1 + ↑m) * θ)) = …
    refine Finset.sum_congr rfl fun j _ => ?_
    --> j : ℕ;  x✝ : j ∈ Finset.range N
    --> ⊢ rexp (-θ) * (cosh θ + 1) * (Wt l (sinh θ) * (a j * basis (ν j) (sinh θ)) - gg * (a j * k0 j + tt (sinh θ) * (a j * k1 j))) - ∑ m ∈ Finset.range 5, a j * pc l (ν j) m * rexp (-(ν j - 1 + ↑m) * θ) = a j * (rexp (-θ) * (cosh θ + 1) * (Wt l (sinh θ) * basis (ν j) (sinh θ) - gg * (k0 j + tt (sinh θ) * k1 j)) - ∑ m ∈ Finset.range 5, pc l (ν j) m * rexp (-(ν j - 1 + ↑m) * θ))
    simp only [Finset.sum_range_succ, Finset.sum_range_zero]; ring

/-! ## Bounds on sums of exponentials -/

def es (n : ℕ) (μ r : ℕ → ℝ) (θ : ℝ) : ℝ := ∑ j ∈ Finset.range n, r j * exp (-μ j * θ)
/-- The squared `L²` norm of `es n μ r`. -/
def gram (n : ℕ) (μ r : ℕ → ℝ) : ℝ := ∑ i ∈ Finset.range n, ∑ j ∈ Finset.range n, r i * r j / (μ i + μ j)

lemma sum_eq {n : ℕ} {f g : ℕ → ℝ} (h : ∀ j, j < n → f j = g j) :
    ∑ j ∈ Finset.range n, f j = ∑ j ∈ Finset.range n, g j :=
  Finset.sum_congr rfl fun j hj => h j (Finset.mem_range.1 hj)

lemma gram_congr {n : ℕ} {μ r s : ℕ → ℝ} (h : ∀ j, j < n → r j = s j) : gram n μ r = gram n μ s :=
  sum_eq fun i hi => sum_eq fun j hj => by rw [h i hi, h j hj]

lemma anti_of_deriv {F F' : ℝ → ℝ} (d : ∀ x, HasDerivAt F (F' x) x) (h : ∀ x, 0 ≤ x → F' x ≤ 0) {x y : ℝ}
    (hx : 0 ≤ x) (hy : x ≤ y) : F y ≤ F x :=
  antitoneOn_of_hasDerivWithinAt_nonpos (convex_Ici 0) (fun x _ => (d x).continuousAt.continuousWithinAt)
    (fun x _ => (d x).hasDerivWithinAt) (fun x hx => h x (mem_Ici.1 (interior_subset hx))) hx (hx.trans hy) hy

lemma nonneg_of_deriv {F F' : ℝ → ℝ} (d : ∀ x, HasDerivAt F (F' x) x) (h : ∀ x, 0 ≤ x → F' x ≤ 0)
    (t : Tendsto F atTop (𝓝 0)) {x : ℝ} (hx : 0 ≤ x) : 0 ≤ F x :=
  le_of_tendsto t ((eventually_ge_atTop x).mono fun _ hy => anti_of_deriv d h hx hy)

lemma exp_deriv (r m x : ℝ) : HasDerivAt (fun θ => r * exp (-m * θ)) (-(r * m * exp (-m * x))) x :=
  ((((hasDerivAt_id' x).const_mul (-m)).exp).const_mul r).congr_deriv (by ring)

lemma exp_lim (r : ℝ) {m : ℝ} (h : 0 < m) : Tendsto (fun θ => r * exp (-m * θ)) atTop (𝓝 0) := by
  simpa using (tendsto_exp_neg_atTop_nhds_zero.comp (tendsto_id.const_mul_atTop h)).const_mul r

lemma es_deriv (n : ℕ) (μ r : ℕ → ℝ) (x : ℝ) : HasDerivAt (es n μ r) (-es n μ (fun j => r j * μ j) x) x := by
  unfold es; rw [← Finset.sum_neg_distrib]; /-> ⊢ HasDerivAt (fun θ => ∑ j ∈ Finset.range n, r j * rexp (-μ j * θ)) (∑ x_1 ∈ Finset.range n, -((fun j => r j * μ j) x_1 * rexp (-μ x_1 * x))) x -/ exact HasDerivAt.fun_sum fun j _ => exp_deriv _ _ _

lemma es_lim {n : ℕ} {μ : ℕ → ℝ} (h : ∀ j, j < n → 0 < μ j) (r : ℕ → ℝ) : Tendsto (es n μ r) atTop (𝓝 0) := by
  have := tendsto_finsetSum (Finset.range n) fun j hj => exp_lim (r j) (h j (Finset.mem_range.1 hj))
  --> this : Tendsto (fun b => ∑ c ∈ Finset.range n, r c * rexp (-μ c * b)) atTop (𝓝 (∑ c ∈ Finset.range n, 0))
  rwa [Finset.sum_const_zero] at this

section
variable {n : ℕ} {μ : ℕ → ℝ} (hμ : ∀ j, j < n → 0 < μ j)
include hμ

lemma es_sq_le (r : ℕ → ℝ) {θ : ℝ} (hθ : 0 ≤ θ) : es n μ r θ ^ 2 ≤ gram n μ fun j => r j * (1 + μ j) := by
  set s := fun j => r j * (1 + μ j) with hs
  --> ⊢ es n μ r θ ^ 2 ≤ gram n μ s
  set G := fun x => ∑ i ∈ Finset.range n, es n (fun j => μ i + μ j) (fun j => s i * s j / (μ i + μ j)) x with hG
  have d : ∀ x, HasDerivAt G (-es n μ s x ^ 2) x := fun x => by
    --> x : ℝ  ⊢ HasDerivAt G (-es n μ s x ^ 2) x
    refine (HasDerivAt.fun_sum fun i _ => es_deriv _ _ _ x).congr_deriv ?_
    --> ⊢ ∑ i ∈ Finset.range n, -es n (fun j => μ i + μ j) (fun j => s i * s j / (μ i + μ j) * (μ i + μ j)) x = -es n μ s x ^ 2
    rw [Finset.sum_neg_distrib, sq, es, Finset.sum_mul_sum, neg_inj]
    --> ⊢ ∑ x_1 ∈ Finset.range n, es n (fun j => μ x_1 + μ j) (fun j => s x_1 * s j / (μ x_1 + μ j) * (μ x_1 + μ j)) x = ∑ i ∈ Finset.range n, ∑ j ∈ Finset.range n, s i * rexp (-μ i * x) * (s j * rexp (-μ j * x))
    refine sum_eq fun i hi => sum_eq fun j hj => ?_
    --> i : ℕ;  hi : i < n;  j : ℕ;  hj : j < n
    --> ⊢ (fun j => s i * s j / (μ i + μ j) * (μ i + μ j)) j * rexp (-(fun j => μ i + μ j) j * x) = …
    simp only [div_mul_cancel₀ _ (add_pos (hμ i hi) (hμ j hj)).ne', neg_add, add_mul, exp_add]; /-> ⊢ s i * s j * (rexp (-μ i * x) * rexp (-μ j * x)) = s i * rexp (-μ i * x) * (s j * rexp (-μ j * x)) -/ ring
  have t := tendsto_finsetSum (Finset.range n) fun i hi =>
    es_lim (fun j hj => add_pos (hμ i (Finset.mem_range.1 hi)) (hμ j hj)) fun j => s i * s j / (μ i + μ j)
  --> t : Tendsto (fun b => ∑ c ∈ Finset.range n, es n (fun j => μ c + μ j) (fun j => s c * s j / (μ c + μ j)) b) atTop (𝓝 (∑ c ∈ Finset.range n, 0))
  have a := nonneg_of_deriv (fun x => (d x).fun_sub ((es_deriv n μ r x).fun_pow 2)) (fun x _ => by
    --> x : ℝ;  x✝ : 0 ≤ x
    --> ⊢ -es n μ s x ^ 2 - ↑2 * es n μ r x ^ (2 - 1) * -es n μ (fun j => r j * μ j) x ≤ 0
    have : es n μ s x = es n μ r x + es n μ (fun j => r j * μ j) x := by
      simp only [es, hs, ← Finset.sum_add_distrib]; /-> ⊢ ∑ x_1 ∈ Finset.range n, r x_1 * (1 + μ x_1) * rexp (-μ x_1 * x) = ∑ x_1 ∈ Finset.range n, (r x_1 * rexp (-μ x_1 * x) + r x_1 * μ x_1 * rexp (-μ x_1 * x)) -/ exact sum_eq fun _ _ => by ring
    rw [this]; norm_num
    --> ⊢ 2 * es n μ r x * es n μ (fun j => r j * μ j) x ≤ (es n μ r x + es n μ (fun j => r j * μ j) x) ^ 2
    nlinarith [sq_nonneg (es n μ r x), sq_nonneg (es n μ (fun j => r j * μ j) x)])
    (by simpa using t.sub ((es_lim hμ r).pow 2)) hθ
  --> a : 0 ≤ G θ - es n μ r θ ^ 2
  have b := anti_of_deriv d (fun x _ => neg_nonpos.2 (sq_nonneg _)) le_rfl hθ
  --> b : G θ ≤ G 0
  have : G 0 = gram n μ s := by simp [hG, es, gram]
  linarith

lemma gram_nonneg (r : ℕ → ℝ) : 0 ≤ gram n μ r :=
  ((sq_nonneg _).trans (es_sq_le hμ (fun j => r j / (1 + μ j)) le_rfl)).trans_eq
    (gram_congr fun j hj => by have := hμ j hj; /-> this : 0 < μ j  ⊢ r j / (1 + μ j) * (1 + μ j) = r j -/ field_simp)

lemma gram_step (r : ℕ → ℝ) {σ : ℝ} (hσ : 0 < σ) :
    gram n μ r = 2 * σ * (∑ j ∈ Finset.range n, r j / (μ j + σ)) ^ 2 + gram n μ fun j => r j * ((μ j - σ) / (μ j + σ)) := by
  rw [sq, Finset.sum_mul_sum]
  --> ⊢ gram n μ r = 2 * σ * ∑ i ∈ Finset.range n, ∑ j ∈ Finset.range n, r i / (μ i + σ) * (r j / (μ j + σ)) + …
  simp only [gram, Finset.mul_sum, ← Finset.sum_add_distrib]
  --> ⊢ ∑ i ∈ Finset.range n, ∑ j ∈ Finset.range n, r i * r j / (μ i + μ j) = ∑ x ∈ Finset.range n, ∑ x_1 ∈ Finset.range n, (2 * σ * (r x / (μ x + σ) * (r x_1 / (μ x_1 + σ))) + r x * ((μ x - σ) / (μ x + σ)) * (r x_1 * ((μ x_1 - σ) / (μ x_1 + σ))) / (μ x + μ x_1))
  refine sum_eq fun i hi => sum_eq fun j hj => ?_
  --> i : ℕ;  hi : i < n;  j : ℕ;  hj : j < n
  --> ⊢ r i * r j / (μ i + μ j) = 2 * σ * (r i / (μ i + σ) * (r j / (μ j + σ))) + r i * ((μ i - σ) / (μ i + σ)) * (r j * ((μ j - σ) / (μ j + σ))) / (μ i + μ j)
  have := hμ i hi; have := hμ j hj
  --> this✝ : 0 < μ i;  this : 0 < μ j
  field_simp; /-> ⊢ r i * r j * (μ i + σ) * (μ j + σ) = r i * r j * ((μ i + μ j) * 2 * σ + (μ i - σ) * (μ j - σ)) -/ ring

lemma gram_block {B : ℕ} {σ : ℕ → ℝ} {C : ℕ → ℕ → ℝ} (hσ : ∀ i, i < B → 0 < σ i ∧ ∀ k, k < i → σ i ≠ σ k)
    (c0 : C 0 0 = 1) (c1 : ∀ k m, m < k + 1 → C (k + 1) m = C k m * (σ m + σ k) / (σ m - σ (k + 1)))
    (c2 : ∀ k, C (k + 1) (k + 1) = ∑ i ∈ Finset.range (k + 1), C k i * (σ (k + 1) + σ k) / (σ (k + 1) - σ i))
    (r : ℕ → ℝ) :
    gram n μ r = ∑ k ∈ Finset.range B, 2 * σ k *
        (∑ m ∈ Finset.range (k + 1), C k m * ∑ j ∈ Finset.range n, r j / (μ j + σ m)) ^ 2 +
      gram n μ fun j => r j * ∏ i ∈ Finset.range B, (μ j - σ i) / (μ j + σ i) := by
  have pf : ∀ x, 0 < x → ∀ k, k < B →
      (∏ i ∈ Finset.range k, (x - σ i) / (x + σ i)) / (x + σ k) = ∑ m ∈ Finset.range (k + 1), C k m / (x + σ m) := by
    intro x hx k
    --> x : ℝ;  hx : 0 < x;  k : ℕ
    --> ⊢ k < B → (∏ i ∈ Finset.range k, (x - σ i) / (x + σ i)) / (x + σ k) = ∑ m ∈ Finset.range (k + 1), C k m / (x + σ m)
    induction k with
    --> ⊢ 0 < B → (∏ i ∈ Finset.range 0, (x - σ i) / (x + σ i)) / (x + σ 0) = ∑ m ∈ Finset.range (0 + 1), C 0 m / (x + σ m)
    | zero => simp [c0]
    | succ k ih =>
      --> ih : k < B → (∏ i ∈ Finset.range k, (x - σ i) / (x + σ i)) / (x + σ k) = ∑ m ∈ Finset.range (k + 1), C k m / (x + σ m)
      --> ⊢ k + 1 < B → (∏ i ∈ Finset.range (k + 1), (x - σ i) / (x + σ i)) / (x + σ (k + 1)) = ∑ m ∈ Finset.range (k + 1 + 1), C (k + 1) m / (x + σ m)
      intro hk
      --> hk : k + 1 < B
      trans (∑ m ∈ Finset.range (k + 1), C k m / (x + σ m)) * ((x - σ k) / (x + σ (k + 1)))
      --> ⊢ … = (∑ m ∈ Finset.range (k + 1), C k m / (x + σ m)) * ((x - σ k) / (x + σ (k + 1)))
      · rw [← ih (by omega), Finset.prod_range_succ]; /-> ⊢ (∏ x_1 ∈ Finset.range k, (x - σ x_1) / (x + σ x_1)) * ((x - σ k) / (x + σ k)) / (x + σ (k + 1)) = (∏ i ∈ Finset.range k, (x - σ i) / (x + σ i)) / (x + σ k) * ((x - σ k) / (x + σ (k + 1))) -/ ring
      --> ⊢ (∑ m ∈ Finset.range (k + 1), C k m / (x + σ m)) * ((x - σ k) / (x + σ (k + 1))) = …
      rw [Finset.sum_range_succ _ (k + 1), c2, Finset.sum_div, ← Finset.sum_add_distrib, Finset.sum_mul]
      --> ⊢ ∑ i ∈ Finset.range (k + 1), C k i / (x + σ i) * ((x - σ k) / (x + σ (k + 1))) = ∑ x_1 ∈ Finset.range (k + 1), (C (k + 1) x_1 / (x + σ x_1) + C k x_1 * (σ (k + 1) + σ k) / (σ (k + 1) - σ x_1) / (x + σ (k + 1)))
      refine sum_eq fun m hm => ?_
      --> m : ℕ;  hm : m < k + 1
      --> ⊢ C k m / (x + σ m) * ((x - σ k) / (x + σ (k + 1))) = C (k + 1) m / (x + σ m) + C k m * (σ (k + 1) + σ k) / (σ (k + 1) - σ m) / (x + σ (k + 1))
      have := (hσ m (by omega)).1
      --> this : 0 < σ m
      have := (hσ _ hk).1
      --> this : 0 < σ (k + 1)
      have := sub_ne_zero.2 ((hσ _ hk).2 m hm)
      --> this : σ (k + 1) - σ m ≠ 0
      have := sub_ne_zero.2 ((hσ _ hk).2 m hm).symm
      --> this : σ m - σ (k + 1) ≠ 0
      rw [c1 k m hm]; field_simp; /-> ⊢ C k m * (x - σ k) * (σ m - σ (k + 1)) * (σ (k + 1) - σ m) = C k m * ((x + σ (k + 1)) * (σ m + σ k) * (σ (k + 1) - σ m) + (x + σ m) * (σ m - σ (k + 1)) * (σ (k + 1) + σ k)) -/ ring
  induction B with
  --> hσ : ∀ i < 0, 0 < σ i ∧ ∀ k < i, σ i ≠ σ k;  pf : ∀ (x : ℝ), 0 < x → ∀ k < 0, …
  --> ⊢ gram n μ r = ∑ k ∈ Finset.range 0, … + gram n μ fun j => r j * ∏ i ∈ Finset.range 0, (μ j - σ i) / (μ j + σ i)
  | zero => simp
  | succ B ih =>
    --> ih : (∀ i < B, 0 < σ i ∧ ∀ k < i, σ i ≠ σ k) → (∀ (x : ℝ), 0 < x → ∀ k < B, (∏ i ∈ Finset.range k, (x - σ i) / (x + σ i)) / (x + σ k) = ∑ m ∈ Finset.range (k + 1), C k m / (x + σ m)) → gram n μ r = ∑ k ∈ Finset.range B, 2 * σ k * (∑ m ∈ Finset.range (k + 1), C k m * ∑ j ∈ Finset.range n, r j / (μ j + σ m)) ^ 2 + gram n μ fun j => r j * ∏ i ∈ Finset.range B, (μ j - σ i) / (μ j + σ i)
    --> hσ : ∀ i < B + 1, 0 < σ i ∧ ∀ k < i, σ i ≠ σ k;  pf : ∀ (x : ℝ), 0 < x → ∀ k < B + 1, …
    --> ⊢ gram n μ r = ∑ k ∈ Finset.range (B + 1), … + gram n μ fun j => r j * ∏ i ∈ Finset.range (B + 1), (μ j - σ i) / (μ j + σ i)
    rw [ih (fun i hi => hσ i (by omega)) (fun x hx k hk => pf x hx k (by omega)), Finset.sum_range_succ _ B,
      gram_step hμ _ (hσ B (by omega)).1, add_assoc]
    congr 2
    --> ⊢ 2 * σ B * (∑ j ∈ Finset.range n, (r j * ∏ i ∈ Finset.range B, (μ j - σ i) / (μ j + σ i)) / (μ j + σ B)) ^ 2 = 2 * σ B * (∑ m ∈ Finset.range (B + 1), C B m * …) ^ 2
    · congr 2
      --> ⊢ ∑ j ∈ Finset.range n, … = ∑ m ∈ Finset.range (B + 1), …
      simp only [Finset.mul_sum]
      --> ⊢ … = ∑ x ∈ Finset.range (B + 1), ∑ i ∈ Finset.range n, C B x * (r i / (μ i + σ x))
      rw [Finset.sum_comm]
      --> ⊢ … = ∑ y ∈ Finset.range n, ∑ x ∈ Finset.range (B + 1), C B x * (r y / (μ y + σ x))
      refine sum_eq fun j hj => ?_
      --> j : ℕ;  hj : j < n  ⊢ … = ∑ x ∈ Finset.range (B + 1), C B x * (r j / (μ j + σ x))
      rw [mul_div_assoc, pf _ (hμ j hj) B (by omega), Finset.mul_sum]
      --> ⊢ ∑ i ∈ Finset.range (B + 1), r j * (C B i / (μ j + σ i)) = …
      exact sum_eq fun _ _ => by ring
    --> ⊢ (gram n μ fun j => (r j * ∏ i ∈ Finset.range B, (μ j - σ i) / (μ j + σ i)) * ((μ j - σ B) / (μ j + σ B))) = …
    · simp only [Finset.prod_range_succ, mul_assoc]

lemma gram_drop {m : ℕ} (hm : m ≤ n) {κ : ℝ} (hκ : 0 < κ) (low : ∀ j, j < n → κ ≤ μ j) (r : ℕ → ℝ) :
    gram n μ r ≤ 9 / 8 * gram m μ r + 9 * ((∑ j ∈ Finset.range n, if j < m then 0 else |r j|) ^ 2 / κ) := by
  set a := fun j => if j < m then r j else 0 with ha
  set b := fun j => if j < m then 0 else r j with hb
  have e : gram n μ r + 1 / 8 * gram n μ (fun j => a j - 8 * b j) = 9 / 8 * gram n μ a + 9 * gram n μ b := by
    simp only [gram, Finset.mul_sum, ← Finset.sum_add_distrib]
    --> ⊢ ∑ x ∈ Finset.range n, ∑ x_1 ∈ Finset.range n, (r x * r x_1 / (μ x + μ x_1) + 1 / 8 * ((a x - 8 * b x) * (a x_1 - 8 * b x_1) / (μ x + μ x_1))) = ∑ x ∈ Finset.range n, ∑ x_1 ∈ Finset.range n, (9 / 8 * (a x * a x_1 / (μ x + μ x_1)) + 9 * (b x * b x_1 / (μ x + μ x_1)))
    exact sum_eq fun i _ => sum_eq fun j _ => by simp only [ha, hb]; /-> i : ℕ;  x✝¹ : i < n;  j : ℕ;  x✝ : j < n  ⊢ r i * r j / (μ i + μ j) + 1 / 8 * (((if i < m then r i else 0) - 8 * if i < m then 0 else r i) * ((if j < m then r j else 0) - 8 * if j < m then 0 else r j) / (μ i + μ j)) = 9 / 8 * (((if i < m then r i else 0) * if j < m then r j else 0) / (μ i + μ j)) + 9 * (((if i < m then 0 else r i) * if j < m then 0 else r j) / (μ i + μ j)) -/ split_ifs <;> ring
  have cut : ∀ f g : ℕ → ℝ, (∀ j, j < m → g j = f j) → (∀ j, ¬j < m → f j = 0) →
      ∑ j ∈ Finset.range m, g j = ∑ j ∈ Finset.range n, f j := fun f g h1 h2 =>
    (sum_eq h1).trans (Finset.sum_subset (Finset.range_mono hm) fun j _ hj => h2 j (by simpa using hj))
  have e1 : gram m μ r = gram n μ a :=
    cut _ _ (fun i hi => cut _ _ (fun j hj => by simp [ha, hi, hj]) fun j hj => by simp [ha, hj]) fun j hj => by simp [ha, hj]
  have e2 : gram n μ b ≤ (∑ j ∈ Finset.range n, if j < m then 0 else |r j|) ^ 2 / κ := by
    rw [sum_eq (g := fun j => |b j|) fun j _ => by simp only [hb]; split_ifs <;> simp, sq, Finset.sum_mul_sum]
    --> ⊢ gram n μ b ≤ (∑ i ∈ Finset.range n, ∑ j ∈ Finset.range n, |b i| * |b j|) / κ
    simp only [Finset.sum_div]
    --> ⊢ gram n μ b ≤ ∑ x ∈ Finset.range n, ∑ i ∈ Finset.range n, |b x| * |b i| / κ
    refine Finset.sum_le_sum fun i hi => Finset.sum_le_sum fun j hj => ?_
    --> i : ℕ;  hi : i ∈ Finset.range n;  j : ℕ;  hj : j ∈ Finset.range n
    --> ⊢ b i * b j / (μ i + μ j) ≤ |b i| * |b j| / κ
    exact div_le_div₀ (by positivity) (abs_mul (b i) _ ▸ le_abs_self _) hκ
      (by linarith [low i (Finset.mem_range.1 hi), hμ j (Finset.mem_range.1 hj)])
  linarith [gram_nonneg hμ fun j => a j - 8 * b j]

lemma cauchy_le (r : ℕ → ℝ) {z : ℝ} (hz : 1 ≤ z) :
    z * |∑ j ∈ Finset.range n, r j / (μ j + z)| ≤ |∑ j ∈ Finset.range n, r j| + √(gram n μ fun j => r j * μ j) := by
  have z0 : 0 < z := by linarith
  have a : |∑ j ∈ Finset.range n, r j * μ j / (μ j + z)| ≤ √(gram n μ fun j => r j * μ j) := abs_le_sqrt (by
    --> ⊢ (∑ j ∈ Finset.range n, r j * μ j / (μ j + z)) ^ 2 ≤ gram n μ fun j => r j * μ j
    rw [gram_step hμ _ z0]
    --> ⊢ … ≤ 2 * z * (∑ j ∈ Finset.range n, r j * μ j / (μ j + z)) ^ 2 + gram n μ fun j => r j * μ j * ((μ j - z) / (μ j + z))
    exact le_add_of_le_of_nonneg (le_mul_of_one_le_left (sq_nonneg _) (by linarith)) (gram_nonneg hμ _))
  have e : z * ∑ j ∈ Finset.range n, r j / (μ j + z) = ∑ j ∈ Finset.range n, r j - ∑ j ∈ Finset.range n, r j * μ j / (μ j + z) := by
    rw [Finset.mul_sum, ← Finset.sum_sub_distrib]
    --> ⊢ ∑ i ∈ Finset.range n, z * (r i / (μ i + z)) = ∑ x ∈ Finset.range n, (r x - r x * μ x / (μ x + z))
    exact sum_eq fun j hj => by have := hμ j hj; field_simp; /-> j : ℕ;  hj : j < n;  this : 0 < μ j  ⊢ z * r j = r j * (μ j + z - μ j) -/ ring
  have := congrArg abs e
  --> this : |z * ∑ j ∈ Finset.range n, r j / (μ j + z)| = |∑ j ∈ Finset.range n, r j - ∑ j ∈ Finset.range n, r j * μ j / (μ j + z)|
  rw [abs_mul, abs_of_pos z0] at this
  --> this : z * |∑ j ∈ Finset.range n, r j / (μ j + z)| = |∑ j ∈ Finset.range n, r j - ∑ j ∈ Finset.range n, r j * μ j / (μ j + z)|
  grw [this, abs_sub, a]
end

/-- A bound on the weighted derivative gives decay and a Lipschitz bound. -/
lemma es_of_deriv {n : ℕ} {μ r : ℕ → ℝ} {κ B : ℝ} (hκ : 0 < κ) (hμ : ∀ j, j < n → 0 < μ j)
    (h : ∀ θ, 0 ≤ θ → |es n μ (fun j => r j * μ j) θ| ≤ B * exp (-κ * θ)) {x : ℝ} (hx : 0 ≤ x) :
    |es n μ r x| ≤ B / κ * exp (-κ * x) ∧ ∀ y, x ≤ y → es n μ r x - B * (y - x) ≤ es n μ r y := by
  have B0 : 0 ≤ B := by simpa using (abs_nonneg _).trans (h 0 le_rfl)
  have a := nonneg_of_deriv (fun x => (exp_deriv (B / κ) κ x).fun_sub (es_deriv n μ r x))
    (fun x hx => by rw [div_mul_cancel₀ _ hκ.ne']; /-> hx✝ : 0 ≤ x✝  ⊢ -(B * rexp (-κ * x)) - -es n μ (fun j => r j * μ j) x ≤ 0 -/ linarith [(abs_le.1 (h x hx)).2])
    (by simpa using (exp_lim (B / κ) hκ).sub (es_lim hμ r)) hx
  --> a : 0 ≤ B / κ * rexp (-κ * x) - es n μ r x
  have b := nonneg_of_deriv (fun x => (exp_deriv (B / κ) κ x).fun_add (es_deriv n μ r x))
    (fun x hx => by rw [div_mul_cancel₀ _ hκ.ne']; /-> hx✝ : 0 ≤ x✝;  a : 0 ≤ B / κ * rexp (-κ * x✝) - es n μ r x✝  ⊢ -(B * rexp (-κ * x)) + -es n μ (fun j => r j * μ j) x ≤ 0 -/ linarith [(abs_le.1 (h x hx)).1])
    (by simpa using (exp_lim (B / κ) hκ).add (es_lim hμ r)) hx
  --> b : 0 ≤ B / κ * rexp (-κ * x) + es n μ r x
  refine ⟨abs_le.2 ⟨by linarith, by linarith⟩, fun y hy => ?_⟩
  --> y : ℝ;  hy : x ≤ y
  have := anti_of_deriv (fun x => ((hasDerivAt_id' x).const_mul (-B)).fun_sub (es_deriv n μ r x)) (fun x hx => by
    --> hx✝ : 0 ≤ x✝;  a : 0 ≤ B / κ * rexp (-κ * x✝) - es n μ r x✝
    --> b : 0 ≤ B / κ * rexp (-κ * x✝) + es n μ r x✝;  hy : x✝ ≤ y
    --> ⊢ -B * 1 - -es n μ (fun j => r j * μ j) x ≤ 0
    have : exp (-κ * x) ≤ 1 := exp_le_one_iff.2 (by nlinarith)
    nlinarith [(abs_le.1 (h x hx)).2]) hx hy
  --> this : -B * y - es n μ r y ≤ -B * x - es n μ r x
  linarith

lemma sum_blocks (f : ℕ → ℝ) (g w : ℕ) :
    ∑ b ∈ Finset.range g, ∑ i ∈ Finset.range w, f (b * w + i) = ∑ j ∈ Finset.range (g * w), f j := by
  induction g with
  | zero => simp
  | succ g ih => rw [Finset.sum_range_succ, ih, Nat.succ_mul, Finset.sum_range_add]

def horner (c : ℕ → ℝ) (z : ℝ) : ℕ → ℝ
  | 0 => 0
  | i + 1 => horner c z i * z + c i

lemma horner_frac {P Q : ℕ → ℕ → ℝ} {a x : ℕ → ℝ} {z : ℝ} (q0 : ∀ k, Q k 0 = 1) (p0 : ∀ k, P k 0 = 0)
    (q1 : ∀ i, Q 0 (i + 1) = 0) (p1 : ∀ i, P 0 (i + 1) = 0)
    (q2 : ∀ k i, Q (k + 1) (i + 1) = Q k (i + 1) - x k * Q k i)
    (p2 : ∀ k i, P (k + 1) (i + 1) = P k (i + 1) - x k * P k i + a k * Q k i) (w : ℕ) (h : ∀ i, i < w → z - x i ≠ 0) :
    horner (Q w) z (w + 1) ≠ 0 ∧
      horner (P w) z (w + 1) / horner (Q w) z (w + 1) = ∑ i ∈ Finset.range w, a i / (z - x i) := by
  have van : ∀ k i, k < i → Q k i = 0 ∧ P k i = 0 := by
    intro k
    --> k : ℕ  ⊢ ∀ (i : ℕ), k < i → Q k i = 0 ∧ P k i = 0
    induction k with
    --> ⊢ ∀ (i : ℕ), 0 < i → Q 0 i = 0 ∧ P 0 i = 0
    | zero => rintro (_ | i) h <;> simp_all
    | succ k ih =>
      --> ih : ∀ (i : ℕ), k < i → Q k i = 0 ∧ P k i = 0
      --> ⊢ ∀ (i : ℕ), k + 1 < i → Q (k + 1) i = 0 ∧ P (k + 1) i = 0
      rintro (_ | i) h
      --> h : k + 1 < 0  ⊢ Q (k + 1) 0 = 0 ∧ P (k + 1) 0 = 0
      · omega
      --> i : ℕ;  h : k + 1 < i + 1  ⊢ Q (k + 1) (i + 1) = 0 ∧ P (k + 1) (i + 1) = 0
      · simp [q2, p2, ih i (by omega), ih (i + 1) (by omega)]
  have st : ∀ k i, horner (Q (k + 1)) z (i + 1) = horner (Q k) z (i + 1) - x k * horner (Q k) z i ∧
      horner (P (k + 1)) z (i + 1) = horner (P k) z (i + 1) - x k * horner (P k) z i + a k * horner (Q k) z i := by
    intro k i
    --> k i : ℕ
    induction i with
    --> ⊢ horner (Q (k + 1)) z (0 + 1) = horner (Q k) z (0 + 1) - x k * horner (Q k) z 0 ∧ horner (P (k + 1)) z (0 + 1) = horner (P k) z (0 + 1) - x k * horner (P k) z 0 + a k * horner (Q k) z 0
    | zero => simp [horner, q0, p0]
    --> ih : horner (Q (k + 1)) z (i + 1) = horner (Q k) z (i + 1) - x k * horner (Q k) z i ∧ horner (P (k + 1)) z (i + 1) = horner (P k) z (i + 1) - x k * horner (P k) z i + a k * horner (Q k) z i
    --> ⊢ horner (Q (k + 1)) z (i + 1 + 1) = horner (Q k) z (i + 1 + 1) - x k * horner (Q k) z (i + 1) ∧ horner (P (k + 1)) z (i + 1 + 1) = horner (P k) z (i + 1 + 1) - x k * horner (P k) z (i + 1) + a k * horner (Q k) z (i + 1)
    | succ i ih => rw [horner, ih.1, horner.eq_2 (P _), ih.2]; simp only [horner, q2, p2]; constructor <;> ring
  induction w with
  --> h : ∀ i < 0, z - x i ≠ 0
  --> ⊢ horner (Q 0) z (0 + 1) ≠ 0 ∧ horner (P 0) z (0 + 1) / horner (Q 0) z (0 + 1) = ∑ i ∈ Finset.range 0, a i / (z - x i)
  | zero => simp [horner, q0, p0]
  | succ w ih =>
    --> ih : (∀ i < w, z - x i ≠ 0) → horner (Q w) z (w + 1) ≠ 0 ∧ horner (P w) z (w + 1) / horner (Q w) z (w + 1) = ∑ i ∈ Finset.range w, a i / (z - x i)
    --> h : ∀ i < w + 1, z - x i ≠ 0
    --> ⊢ horner (Q (w + 1)) z (w + 1 + 1) ≠ 0 ∧ horner (P (w + 1)) z (w + 1 + 1) / horner (Q (w + 1)) z (w + 1 + 1) = ∑ i ∈ Finset.range (w + 1), a i / (z - x i)
    obtain ⟨n1, e⟩ := ih fun i hi => h i (by omega)
    --> n1 : horner (Q w) z (w + 1) ≠ 0
    --> e : horner (P w) z (w + 1) / horner (Q w) z (w + 1) = ∑ i ∈ Finset.range w, a i / (z - x i)
    have n2 := h w (by omega)
    --> n2 : z - x w ≠ 0
    have : horner (Q (w + 1)) z (w + 1 + 1) = horner (Q w) z (w + 1) * (z - x w) := by
      rw [(st _ _).1, horner, (van _ _ (by omega)).1]; /-> ⊢ horner (Q w) z (w + 1) * z + 0 - x w * horner (Q w) z (w + 1) = horner (Q w) z (w + 1) * (z - x w) -/ ring
    rw [this, (st _ _).2, horner.eq_2 (P w), (van _ _ (by omega)).2, Finset.sum_range_succ, ← e]
    --> ⊢ horner (Q w) z (w + 1) * (z - x w) ≠ 0 ∧ (horner (P w) z (w + 1) * z + 0 - x w * horner (P w) z (w + 1) + a w * horner (Q w) z (w + 1)) / (horner (Q w) z (w + 1) * (z - x w)) = horner (P w) z (w + 1) / horner (Q w) z (w + 1) + a w / (z - x w)
    exact ⟨mul_ne_zero n1 n2, by field_simp; /-> ⊢ horner (P w) z (w + 1) * z + 0 - horner (P w) z (w + 1) * x w + a w * horner (Q w) z (w + 1) = horner (P w) z (w + 1) * (z - x w) + a w * horner (Q w) z (w + 1) -/ ring⟩

/-! ## Both bounds from a sum of exponentials with a small residual -/

lemma tail_le {H : ℕ → ℝ} {n0 : ℕ} {e θ S : ℝ} (hg : gg ≤ 0.3) (he : 0 ≤ e) (hθ : 0 ≤ θ)
    (h : ∀ i k : ℕ, 2 * n0 + i ≤ k + 1 → |H k| ≤ e / (i + 1))
    (s : HasSum (fun n : ℕ => ∑ m ∈ Finset.range 5, ic H n m * exp (-(2 * n + m) * θ)) S) :
    |S - ∑ n ∈ Finset.range n0, ∑ m ∈ Finset.range 5, ic H n m * exp (-(2 * n + m) * θ)| ≤ 13 * e := by
  have g0 := gg_pos
  --> g0 : 0 < gg
  have z := ((hasSum_nat_add_iff' 1).2 hasSum_zeta_two).mul_left (16 * gg * e)
  --> z : HasSum (fun i => 16 * gg * e * (1 / ↑(i + 1) ^ 2)) (16 * gg * e * (π ^ 2 / 6 - ∑ i ∈ Finset.range 1, 1 / ↑i ^ 2))
  refine (((hasSum_nat_add_iff' n0).2 s).norm_le_of_bounded z fun i => ?_).trans ?_
  --> i : ℕ
  --> ⊢ ‖∑ m ∈ Finset.range 5, ic H (i + n0) m * rexp (-(2 * ↑(i + n0) + ↑m) * θ)‖ ≤ 16 * gg * e * (1 / ↑(i + 1) ^ 2)
  · have b : ∀ m, ‖ic H (i + n0) m * exp (-(2 * ↑(i + n0) + m) * θ)‖ ≤
        gg / (i + 1) * ((if m = 2 then 7 else if m % 2 = 1 then 4 else 1 / 2) * (e / (i + 1))) := fun m => by
      --> m : ℕ
      --> ⊢ ‖…‖ ≤ gg / (↑i + 1) * ((if m = 2 then 7 else if m % 2 = 1 then 4 else 1 / 2) * (e / (↑i + 1)))
      rw [norm_mul]
      --> ⊢ ‖ic H (i + n0) m‖ * ‖rexp (-(2 * ↑(i + n0) + ↑m) * θ)‖ ≤ …
      refine (mul_le_of_le_one_right (norm_nonneg _) ?_).trans ?_
      --> ⊢ ‖rexp (-(2 * ↑(i + n0) + ↑m) * θ)‖ ≤ 1
      · rw [norm_of_nonneg (exp_pos _).le, exp_le_one_iff, neg_mul, neg_nonpos]; /-> ⊢ 0 ≤ (2 * ↑(i + n0) + ↑m) * θ -/ positivity
      --> ⊢ ‖ic H (i + n0) m‖ ≤ gg / (↑i + 1) * ((if m = 2 then 7 else if m % 2 = 1 then 4 else 1 / 2) * (e / (↑i + 1)))
      rw [ic, norm_mul, norm_of_nonneg (by positivity)]
      --> ⊢ gg / (2 * ↑(i + n0) + 1) * ‖if m = 2 then 2 * (H (2 * (i + n0) + 1) + H (2 * (i + n0)) + H (2 * (i + n0) + 2)) + (H (2 * (i + n0) - 1) + H (2 * (i + n0) + 3)) / 2 else if m % 2 = 1 then 2 * H (2 * (i + n0) + 1) + H (2 * (i + n0)) + H (2 * (i + n0) + 2) else if i + n0 + m = 0 then 0 else H (2 * (i + n0) + 1) / 2‖ ≤ …
      refine mul_le_mul (div_le_div_of_nonneg_left g0.le (by positivity) (by norm_cast; omega)) ?_ (norm_nonneg _) (by positivity)
      --> ⊢ … ≤ … * (e / (↑i + 1))
      have a := abs_le.1 (h i (2 * (i + n0) - 1) (by omega))
      --> a : -(e / (↑i + 1)) ≤ H (2 * (i + n0) - 1) ∧ H (2 * (i + n0) - 1) ≤ e / (↑i + 1)
      have b := abs_le.1 (h i (2 * (i + n0)) (by omega))
      --> b : -(e / (↑i + 1)) ≤ H (2 * (i + n0)) ∧ H (2 * (i + n0)) ≤ e / (↑i + 1)
      have c := abs_le.1 (h i (2 * (i + n0) + 1) (by omega))
      --> c : -(e / (↑i + 1)) ≤ H (2 * (i + n0) + 1) ∧ H (2 * (i + n0) + 1) ≤ e / (↑i + 1)
      have d := abs_le.1 (h i (2 * (i + n0) + 2) (by omega))
      --> d : -(e / (↑i + 1)) ≤ H (2 * (i + n0) + 2) ∧ H (2 * (i + n0) + 2) ≤ e / (↑i + 1)
      have f := abs_le.1 (h i (2 * (i + n0) + 3) (by omega))
      --> f : -(e / (↑i + 1)) ≤ H (2 * (i + n0) + 3) ∧ H (2 * (i + n0) + 3) ≤ e / (↑i + 1)
      rw [norm_eq_abs, abs_le]
      split_ifs <;> constructor <;> linarith
    refine (norm_sum_le_of_le _ fun m _ => b m).trans_eq ?_
    --> ⊢ ∑ b ∈ Finset.range 5, gg / (↑i + 1) * ((if b = 2 then 7 else if b % 2 = 1 then 4 else 1 / 2) * (e / (↑i + 1))) = 16 * gg * e * (1 / ↑(i + 1) ^ 2)
    simp [Finset.sum_range_succ]; field_simp; /-> ⊢ e * (1 + 2 * 4 + 2 * 7 + 2 * 4 + 1) = 2 * e * 16 -/ ring
  --> ⊢ 16 * gg * e * (π ^ 2 / 6 - ∑ i ∈ Finset.range 1, 1 / ↑i ^ 2) ≤ 13 * e
  · norm_num
    --> ⊢ 16 * gg * e * (π ^ 2 / 6) ≤ 13 * e
    grw [hg, pi_le_four]; /-> ⊢ 16 * 0.3 * e * (4 ^ 2 / 6) ≤ 13 * e -/ linarith

theorem both_bounds {N n : ℕ} {a ν grid : ℕ → ℝ} {l ε δ σ κ B c : ℝ} (hν : ∀ j, j < N → 1 < ν j)
    (hε : 0 < ε) (hδ : 0 < δ) (hσ : 0 < σ) (hκ : 0 < κ) (hc : 0 < c) (hg : gg ≤ 0.3)
    (res : ∀ x, 0 < x → |Wt l x * wave N a ν x - gg * KK (wave N a ν) x| ≤ ε)
    (poly : ∀ x, 0 < x → gg * x * (2 + tt x ^ 2 * (π ^ 2 / 2)) ≤ Wt l x ∧
      ((gg * (π ^ 2 / 2 + 2 * tt x) + σ) * x ≤ Wt l x ∨
        1 - 2 / (exp (grid 0) + 1) ≤ tt x ∧ tt x ≤ 1 - 2 / (exp (grid n) + 1)))
    (der : ∀ θ, 0 ≤ θ → |es N (fun j => ν j - 1) (fun j => a j * (ν j - 1)) θ| ≤ B * exp (-κ * θ))
    (g0 : 0 < grid 0 ∧ grid 0 < grid n)
    (mid : ∀ k, k < n → 0 ≤ grid k ∧ c ≤ es N (fun j => ν j - 1) a (grid k) - B * (grid (k + 1) - grid k))
    (lo : ε + 6 * (ε / σ) ≤ δ * (c * exp (-grid n)))
    (hi : ε * (2 * (B / κ) * (1 / κ)) < δ * ((c * exp (-grid n)) ^ 2 * (sinh (grid n) - sinh (grid 0)))) :
    Claim ((l - δ - 1) * light ^ 2) ∧ ¬Claim ((l + δ - 1) * light ^ 2) := by
  have B0 : 0 ≤ B := by simpa using (abs_nonneg _).trans (der 0 le_rfl)
  have Y := @es_of_deriv N (fun j => ν j - 1) a κ B hκ (fun j hj => sub_pos.2 (hν j hj)) der
  --> Y : ∀ {x : ℝ}, 0 ≤ x → |es N (fun j => ν j - 1) a x| ≤ B / κ * rexp (-κ * x) ∧ ∀ (y : ℝ), x ≤ y → es N (fun j => ν j - 1) a x - B * (y - x) ≤ es N (fun j => ν j - 1) a y
  have fe : ∀ θ, wave N a ν (sinh θ) = (cosh θ + 1) / cosh θ * exp (-θ) * es N (fun j => ν j - 1) a θ := fun θ => by
    --> θ : ℝ  ⊢ wave N a ν (sinh θ) = (cosh θ + 1) / cosh θ * rexp (-θ) * es N (fun j => ν j - 1) a θ
    rw [wave, es, Finset.mul_sum]
    --> ⊢ ∑ j ∈ Finset.range N, a j * basis (ν j) (sinh θ) = ∑ i ∈ Finset.range N, (cosh θ + 1) / cosh θ * rexp (-θ) * (a i * rexp (-(ν i - 1) * θ))
    refine sum_eq fun j _ => ?_
    --> j : ℕ;  x✝ : j < N
    --> ⊢ a j * basis (ν j) (sinh θ) = (cosh θ + 1) / cosh θ * rexp (-θ) * (a j * rexp (-(ν j - 1) * θ))
    rw [basis, En_sinh, arsinh_sinh, show -ν j * θ = -θ + -(ν j - 1) * θ by ring, exp_add]; /-> ⊢ a j * ((cosh θ + 1) / cosh θ * (rexp (-θ) * rexp (-(ν j - 1) * θ))) = … -/ ring
  have fs : ContDiff ℝ (⊤ : ℕ∞) (wave N a ν) := by
    have E : ContDiff ℝ (⊤ : ℕ∞) En := ContDiff.sqrt (by fun_prop) fun x => by positivity
    exact ContDiff.sum fun j _ => contDiff_const.mul
      (((E.add contDiff_const).div E fun x => (En_pos x).ne').mul (contDiff_const.mul contDiff_arsinh).exp)
  generalize wave N a ν = f at *
  --> f : ℝ → ℝ;  res : ∀ (x : ℝ), 0 < x → |Wt l x * f x - gg * KK f x| ≤ ε
  --> fe : ∀ (θ : ℝ), f (sinh θ) = (cosh θ + 1) / cosh θ * rexp (-θ) * es N (fun j => ν j - 1) a θ
  --> fs : ContDiff ℝ (↑⊤) f
  generalize es N (fun j => ν j - 1) a = y at *
  --> y : ℝ → ℝ;  mid : ∀ k < n, 0 ≤ grid k ∧ c ≤ y (grid k) - B * (grid (k + 1) - grid k)
  --> Y : ∀ {x : ℝ}, 0 ≤ x → |y x| ≤ B / κ * rexp (-κ * x) ∧ ∀ (y_1 : ℝ), x ≤ y_1 → y x - B * (y_1 - x) ≤ y y_1
  --> fe : ∀ (θ : ℝ), f (sinh θ) = (cosh θ + 1) / cosh θ * rexp (-θ) * y θ
  have ex : ∀ x : ℝ, 0 < x → ∃ θ, 0 < θ ∧ sinh θ = x := fun x hx => ⟨arsinh x, arsinh_pos_iff.2 hx, sinh_arsinh x⟩
  have decay : ∀ θ, 0 < θ → cosh θ * |f (sinh θ)| ≤ 2 * (B / κ) * exp (-κ * θ) := fun θ hθ => by
    --> θ : ℝ;  hθ : 0 < θ  ⊢ cosh θ * |f (sinh θ)| ≤ 2 * (B / κ) * rexp (-κ * θ)
    have := cosh_pos θ
    --> this : 0 < cosh θ
    have e1 : exp (-θ) ≤ 1 := by simpa using hθ.le
    have e2 : exp θ * exp (-θ) = 1 := by simp [← exp_add]
    rw [fe, abs_mul, abs_of_pos (by positivity), ← mul_assoc, ← mul_assoc, mul_div_cancel₀ _ this.ne', mul_assoc 2]
    --> ⊢ (cosh θ + 1) * rexp (-θ) * |y θ| ≤ 2 * (B / κ * rexp (-κ * θ))
    exact mul_le_mul (by rw [cosh_eq]; nlinarith [exp_pos (-θ)]) (Y hθ.le).1 (abs_nonneg _) two_pos.le
  have fb : ∀ x, 0 < x → En x * |f x| ≤ 2 * (B / κ) := fun x hx => by
    --> x : ℝ;  hx : 0 < x  ⊢ En x * |f x| ≤ 2 * (B / κ)
    obtain ⟨θ, hθ, rfl⟩ := ex x hx
    --> θ : ℝ;  hθ : 0 < θ;  hx : 0 < sinh θ  ⊢ En (sinh θ) * |f (sinh θ)| ≤ 2 * (B / κ)
    rw [En_sinh]
    --> ⊢ cosh θ * |f (sinh θ)| ≤ 2 * (B / κ)
    exact (decay θ hθ).trans (mul_le_of_le_one_right (by positivity) (exp_le_one_iff.2 (by nlinarith)))
  have fc := fs.continuous
  --> fc : Continuous f
  have hf : Tame f (2 * (B / κ)) := ⟨fc.measurable, fun x hx => (le_div_iff₀' hx).2
    ((mul_le_mul_of_nonneg_right (le_En x) (abs_nonneg _)).trans (fb x hx))⟩
  have big : ∀ θ, grid 0 ≤ θ → θ ≤ grid n → c * exp (-grid n) ≤ f (sinh θ) := fun θ h1 h2 => by
    --> θ : ℝ;  h1 : grid 0 ≤ θ;  h2 : θ ≤ grid n  ⊢ c * rexp (-grid n) ≤ f (sinh θ)
    have one : ∀ k, k < n → grid k ≤ θ → θ ≤ grid (k + 1) → c ≤ y θ := fun k hk h1 h2 => by
      --> k : ℕ;  hk : k < n;  h1 : grid k ≤ θ;  h2 : θ ≤ grid (k + 1)  ⊢ c ≤ y θ
      linarith [(Y (mid k hk).1).2 θ h1, (mid k hk).2, mul_le_mul_of_nonneg_left h2 B0]
    have all : ∀ k, k < n → θ ≤ grid (k + 1) → c ≤ y θ := fun k => by
      --> k : ℕ  ⊢ k < n → θ ≤ grid (k + 1) → c ≤ y θ
      induction k with
      --> ⊢ 0 < n → θ ≤ grid (0 + 1) → c ≤ y θ
      | zero => exact fun hk => one 0 hk h1
      --> ih : k < n → θ ≤ grid (k + 1) → c ≤ y θ  ⊢ k + 1 < n → θ ≤ grid (k + 1 + 1) → c ≤ y θ
      | succ k ih => exact fun hk h => (le_total θ (grid (k + 1))).elim (ih (by omega)) fun h' => one _ hk h' h
    have : c ≤ y θ := by
      rcases n with _ | n
      --> poly : ∀ (x : ℝ), 0 < x → … ∧ (… ∨ 1 - 2 / (rexp (grid 0) + 1) ≤ tt x ∧ tt x ≤ 1 - 2 / (rexp (grid 0) + 1))
      --> g0 : 0 < grid 0 ∧ grid 0 < grid 0;  lo : ε + 6 * (ε / σ) ≤ δ * (c * rexp (-grid 0))
      --> hi : ε * (2 * (B / κ) * (1 / κ)) < δ * ((c * rexp (-grid 0)) ^ 2 * (sinh (grid 0) - sinh (grid 0)))
      --> mid : ∀ k < 0, 0 ≤ grid k ∧ c ≤ y (grid k) - B * (grid (k + 1) - grid k);  h2 : θ ≤ grid 0
      --> one : ∀ k < 0, grid k ≤ θ → θ ≤ grid (k + 1) → c ≤ y θ;  all : ∀ k < 0, θ ≤ grid (k + 1) → c ≤ y θ
      · exact absurd g0.2 (lt_irrefl _)
      --> poly : ∀ (x : ℝ), 0 < x → … ∧ (… ∨ 1 - 2 / (rexp (grid 0) + 1) ≤ tt x ∧ tt x ≤ 1 - 2 / (rexp (grid (n + 1)) + 1))
      --> g0 : 0 < grid 0 ∧ grid 0 < grid (n + 1);  lo : ε + 6 * (ε / σ) ≤ δ * (c * rexp (-grid (n + 1)))
      --> hi : ε * (2 * (B / κ) * (1 / κ)) < δ * ((c * rexp (-grid (n + 1))) ^ 2 * (sinh (grid (n + 1)) - sinh (grid 0)))
      --> mid : ∀ k < n + 1, 0 ≤ grid k ∧ c ≤ y (grid k) - B * (grid (k + 1) - grid k);  h2 : θ ≤ grid (n + 1)
      --> one : ∀ k < n + 1, grid k ≤ θ → θ ≤ grid (k + 1) → c ≤ y θ
      --> all : ∀ k < n + 1, θ ≤ grid (k + 1) → c ≤ y θ
      · exact all n (by omega) h2
    have C := cosh_pos θ
    --> C : 0 < cosh θ
    rw [fe]
    --> ⊢ c * rexp (-grid n) ≤ (cosh θ + 1) / cosh θ * rexp (-θ) * y θ
    grw [← this, ← (one_le_div C).2 (by linarith : cosh θ ≤ cosh θ + 1), h2]
    --> ⊢ c * rexp (-grid n) ≤ 1 * rexp (-grid n) * c
    linarith
  constructor
  --> ⊢ Claim ((l - δ - 1) * light ^ 2)
  · refine lower_of_residual hf hε hσ hδ hg res (fun x hx => (poly x hx).2.imp id fun h => ?_) fun x hx => (poly x hx).1
    --> x : ℝ;  hx : 0 < x;  h : 1 - 2 / (rexp (grid 0) + 1) ≤ tt x ∧ tt x ≤ 1 - 2 / (rexp (grid n) + 1)
    --> ⊢ ε + 6 * (ε / σ) ≤ δ * f x
    obtain ⟨θ, hθ, rfl⟩ := ex x hx
    --> θ : ℝ;  hθ : 0 < θ;  hx : 0 < sinh θ
    --> h : 1 - 2 / (rexp (grid 0) + 1) ≤ tt (sinh θ) ∧ tt (sinh θ) ≤ 1 - 2 / (rexp (grid n) + 1)
    --> ⊢ ε + 6 * (ε / σ) ≤ δ * f (sinh θ)
    have t : tt (sinh θ) = 1 - 2 / (exp θ + 1) := by
      rw [tt, En_sinh, sinh_eq, cosh_eq, exp_neg]; field_simp; /-> ⊢ (rexp θ ^ 2 - 1) * (rexp θ + 1) = (rexp θ ^ 2 + 1 + rexp θ * 2) * (rexp θ + 1 - 2) -/ ring
    have m : ∀ u v, 1 - 2 / (exp u + 1) ≤ 1 - 2 / (exp v + 1) → u ≤ v := fun u v h => by
      --> u v : ℝ;  h : 1 - 2 / (rexp u + 1) ≤ 1 - 2 / (rexp v + 1)  ⊢ u ≤ v
      contrapose! h; /-> h : v < u  ⊢ 1 - 2 / (rexp v + 1) < 1 - 2 / (rexp u + 1) -/ gcongr
    rw [t] at h
    --> h : 1 - 2 / (rexp (grid 0) + 1) ≤ 1 - 2 / (rexp θ + 1) ∧ 1 - 2 / (rexp θ + 1) ≤ 1 - 2 / (rexp (grid n) + 1)
    exact lo.trans (mul_le_mul_of_nonneg_left (big θ (m _ _ h.1) (m _ _ h.2)) hδ.le)
  --> ⊢ ¬Claim ((l + δ - 1) * light ^ 2)
  intro H
  --> H : Claim ((l + δ - 1) * light ^ 2)  ⊢ False
  have dom := (hasInt_exp hκ).mul (2 * (B / κ))
  --> dom : HasInt (fun x => 2 * (B / κ) * rexp (-κ * x)) (2 * (B / κ) * (1 / κ))
  have i : IntegrableOn (fun θ => cosh θ * |f (sinh θ)|) (Ioi 0) :=
    dom.1.mono' (by fun_prop) ((ae_pos_ne 0).mono fun θ h => by
      --> θ : ℝ;  h : 0 < θ ∧ θ ≠ 0  ⊢ ‖cosh θ * |f (sinh θ)|‖ ≤ 2 * (B / κ) * rexp (-κ * θ)
      rw [norm_of_nonneg (mul_nonneg (cosh_pos θ).le (abs_nonneg _))]; /-> ⊢ cosh θ * |f (sinh θ)| ≤ 2 * (B / κ) * rexp (-κ * θ) -/ exact decay θ h.1)
  have fi := HasInt.of_sinh (g := fun x => |f x|) ⟨i, rfl⟩
  --> fi : HasInt (fun x => |f x|) (∫ (x : ℝ) in Ioi 0, (fun s => cosh s * |f (sinh s)|) x)
  have l1 : ∫ x in Ioi 0, |f x| ≤ 2 * (B / κ) * (1 / κ) := by
    rw [fi.2, ← dom.2]; /-> ⊢ ∫ (x : ℝ) in Ioi 0, (fun s => cosh s * |f (sinh s)|) x ≤ ∫ (x : ℝ) in Ioi 0, (fun x => 2 * (B / κ) * rexp (-κ * x)) x -/ exact setIntegral_mono_on i dom.1 measurableSet_Ioi decay
  obtain ⟨i2, le⟩ := upper_of_claim fs hf fb ((integrable_norm_iff fc.aestronglyMeasurable).1 fi.1) hδ.le res H
  --> i2 : IntegrableOn (fun x => f x ^ 2) (Ioi 0) volume
  --> le : δ * ∫ (x : ℝ) in Ioi 0, f x ^ 2 ≤ ε * ∫ (x : ℝ) in Ioi 0, |f x|
  have sub : Ioc (sinh (grid 0)) (sinh (grid n)) ⊆ Ioi 0 := fun x hx => (sinh_pos_iff.2 g0.1).trans hx.1
  have l2 := (setIntegral_mono_on (f := fun _ => (c * exp (-grid n)) ^ 2) continuous_const.integrableOn_Ioc
    (i2.mono_set sub) measurableSet_Ioc fun x hx => by
      --> x : ℝ;  hx : x ∈ Ioc (sinh (grid 0)) (sinh (grid n))  ⊢ (c * rexp (-grid n)) ^ 2 ≤ f x ^ 2
      obtain ⟨θ, hθ, rfl⟩ := ex x (sub hx)
      --> θ : ℝ;  hθ : 0 < θ;  hx : sinh θ ∈ Ioc (sinh (grid 0)) (sinh (grid n))
      --> ⊢ (c * rexp (-grid n)) ^ 2 ≤ f (sinh θ) ^ 2
      exact pow_le_pow_left₀ (by positivity) (big θ (sinh_le_sinh.1 hx.1.le) (sinh_le_sinh.1 hx.2)) 2).trans
    (setIntegral_mono_set i2 (.of_forall fun x => sq_nonneg _) sub.eventuallyLE)
  --> l2 : ∫ (x : ℝ) in Ioc (sinh (grid 0)) (sinh (grid n)), (c * rexp (-grid n)) ^ 2 ≤ ∫ (x : ℝ) in Ioi 0, f x ^ 2
  rw [setIntegral_const, volume_real_Ioc_of_le (sinh_le_sinh.2 g0.2.le), smul_eq_mul] at l2
  --> l2 : (sinh (grid n) - sinh (grid 0)) * (c * rexp (-grid n)) ^ 2 ≤ ∫ (x : ℝ) in Ioi 0, f x ^ 2
  linarith [mul_le_mul_of_nonneg_left l1 hε.le, mul_le_mul_of_nonneg_left l2 hδ.le]

lemma claim_mono {a b : ℝ} (h : a ≤ b) (H : Claim b) : Claim a := fun u hu hc =>
  (mul_le_mul_of_nonneg_right h (integral_nonneg fun p => by
    --> ⊢ 0 p ≤ overlap u p p
    simp only [overlap_eq, ← sq, Pi.zero_apply]; positivity)).trans (H u hu hc)

/-! ## The numerical facts -/

open Numerics (N L n0 a nu level mu alive phase count node reach stages repeats kappa source target term base state)

lemma g_eq : Numerics.g = gg := by norm_num [Numerics.g, gg, charge, light]

lemma H_eq (h : ∀ j, j < N → Frac (nu j)) (k : ℕ) :
    Numerics.H k = ∑ j ∈ Finset.range N, a j * (k / (k ^ 2 - nu j ^ 2)) := by
  have hq : ∀ b z i, Numerics.hornerQ b z i = horner (Numerics.Q b Numerics.width) z i := fun b z i => by
    --> b : ℕ;  z : ℝ;  i : ℕ  ⊢ Numerics.hornerQ b z i = horner (Numerics.Q b Numerics.width) z i
    induction i <;> rw [Numerics.hornerQ] <;> simp [horner, *]
  have hp : ∀ b z i, Numerics.hornerP b z i = horner (Numerics.P b Numerics.width) z i := fun b z i => by
    --> b : ℕ;  z : ℝ;  i : ℕ  ⊢ Numerics.hornerP b z i = horner (Numerics.P b Numerics.width) z i
    induction i <;> rw [Numerics.hornerP] <;> simp [horner, *]
  rw [Numerics.H, N, ← sum_blocks, Finset.mul_sum]
  --> ⊢ ∑ i ∈ Finset.range Numerics.groups, ↑k * Numerics.group i k (↑k ^ 2) = ∑ b ∈ Finset.range Numerics.groups, ∑ i ∈ Finset.range Numerics.width, a (b * Numerics.width + i) * (↑k / (↑k ^ 2 - nu (b * Numerics.width + i) ^ 2))
  refine sum_eq fun b hb => ?_
  --> b : ℕ;  hb : b < Numerics.groups  ⊢ ↑k * Numerics.group b k (↑k ^ 2) = …
  have := (horner_frac (P := Numerics.P b) (Q := Numerics.Q b) (a := fun i => a (b * Numerics.width + i))
    (x := fun i => Numerics.x (b * Numerics.width + i)) (z := k ^ 2)
    (fun _ => by rw [Numerics.Q]; simp) (fun _ => by rw [Numerics.P]; simp) (fun _ => by rw [Numerics.Q]; /-> ⊢ (if x✝ + 1 = 0 then 1 else if 0 = 0 then 0 else Numerics.Q b (0 - 1) (x✝ + 1) - Numerics.x (b * Numerics.width + (0 - 1)) * Numerics.Q b (0 - 1) (x✝ + 1 - 1)) = 0 -/ simp)
    (fun _ => by rw [Numerics.P]; simp) (fun _ _ => by rw [Numerics.Q]; simp) (fun _ _ => by rw [Numerics.P]; /-> ⊢ (if x✝ + 1 = 0 then 0 else if x✝¹ + 1 = 0 then 0 else Numerics.P b (x✝¹ + 1 - 1) (x✝ + 1) - Numerics.x (b * Numerics.width + (x✝¹ + 1 - 1)) * Numerics.P b (x✝¹ + 1 - 1) (x✝ + 1 - 1) + a (b * Numerics.width + (x✝¹ + 1 - 1)) * Numerics.Q b (x✝¹ + 1 - 1) (x✝ + 1 - 1)) = Numerics.P b x✝¹ (x✝ + 1) - Numerics.x (b * Numerics.width + x✝¹) * Numerics.P b x✝¹ x✝ + a (b * Numerics.width + x✝¹) * Numerics.Q b x✝¹ x✝ -/ simp)
    Numerics.width fun i hi => by
      --> i : ℕ;  hi : i < Numerics.width  ⊢ ↑k ^ 2 - Numerics.x (b * Numerics.width + i) ≠ 0
      have := (h (b * Numerics.width + i) (by unfold N; nlinarith)).sq k (x := k) (by simp)
      --> this : ↑k - nu (b * Numerics.width + i) ≠ 0 ∧ ↑k + nu (b * Numerics.width + i) ≠ 0
      rw [Numerics.x, sq_sub_sq]; exact mul_ne_zero this.2 this.1).2
  --> this : horner (Numerics.P b Numerics.width) (↑k ^ 2) (Numerics.width + 1) / horner (Numerics.Q b Numerics.width) (↑k ^ 2) (Numerics.width + 1) = ∑ i ∈ Finset.range Numerics.width, a (b * Numerics.width + i) / (↑k ^ 2 - Numerics.x (b * Numerics.width + i))
  rw [Numerics.group, hq, hp, this, ite_self, Finset.mul_sum]
  --> ⊢ ∑ i ∈ Finset.range Numerics.width, ↑k * (a (b * Numerics.width + i) / (↑k ^ 2 - Numerics.x (b * Numerics.width + i))) = …
  exact sum_eq fun i _ => by rw [Numerics.x]; /-> i : ℕ;  x✝ : i < Numerics.width  ⊢ ↑k * (a (b * Numerics.width + i) / …) = a (b * Numerics.width + i) * (↑k / (↑k ^ 2 - nu (b * Numerics.width + i) ^ 2)) -/ ring

lemma fromPsi_eq (j m : ℕ) : Numerics.fromPsi j m = pc level (nu j) m := by
  have : ∀ i, Numerics.tau j i = tau (nu j - 2 + i) := fun i => by
    --> i : ℕ  ⊢ Numerics.tau j i = tau (nu j - 2 + ↑i)
    rw [Numerics.tau, Numerics.tangent, tau, ← tan_eq_sin_div_cos, ← tan_eq_sin_div_cos, ← tan_add_nat_mul_pi _ (i / 2)]
    --> ⊢ tan (π * (nu j - 2 + ↑(i % 2)) / 2 + ↑(i / 2) * π) / (nu j - 2 + ↑i) = tan (π * (nu j - 2 + ↑i) / 2) / (nu j - 2 + ↑i)
    have : (i : ℝ) = (i % 2 : ℕ) + 2 * (i / 2 : ℕ) := by exact_mod_cast (Nat.mod_add_div i 2).symm
    congr 2; /-> ⊢ π * (nu j - 2 + ↑(i % 2)) / 2 + ↑(i / 2) * π = π * (nu j - 2 + ↑i) / 2 -/ linear_combination (-π / 2) * this
  simp only [Numerics.fromPsi, pc, this, g_eq]

lemma fromKernel_eq (n m : ℕ) : Numerics.fromKernel n m = ic Numerics.H n m := by
  simp only [Numerics.fromKernel, ic, g_eq]

lemma collect (h1 : ∀ j, j < N + n0 → ∀ m, m < 5 → target j m < L ∧ source (target j m) m = j ∨ term j m = 0)
    (h2 : ∀ l, l < L → ∀ m, m < 5 → N + n0 ≤ source l m ∨ target (source l m) m = l ∧ Numerics.rho l = base (source l m) + m)
    (θ : ℝ) : es L (mu 0) Numerics.r θ =
      ∑ j ∈ Finset.range N, ∑ m ∈ Finset.range 5, a j * pc level (nu j) m * exp (-(nu j - 1 + m) * θ) +
        ∑ n ∈ Finset.range n0, ∑ m ∈ Finset.range 5, ic Numerics.H n m * exp (-(2 * n + m) * θ) := by
  trans ∑ j ∈ Finset.range (N + n0), ∑ m ∈ Finset.range 5, term j m * exp (-(base j + m) * θ)
  --> ⊢ es L (mu 0) Numerics.r θ = ∑ j ∈ Finset.range (N + n0), ∑ m ∈ Finset.range 5, term j m * rexp (-(base j + ↑m) * θ)
  · trans ∑ l ∈ Finset.range L, ∑ m ∈ Finset.range 5, ∑ j ∈ Finset.range (N + n0),
      if source l m = j then term j m * exp (-(base j + m) * θ) else 0
    --> ⊢ es L (mu 0) Numerics.r θ = ∑ l ∈ Finset.range L, ∑ m ∈ Finset.range 5, ∑ j ∈ Finset.range (N + n0), if source l m = j then … else 0
    · refine sum_eq fun l hl => ?_
      --> l : ℕ;  hl : l < L  ⊢ Numerics.r l * rexp (-mu 0 l * θ) = …
      rw [Numerics.r, Finset.sum_mul]
      --> ⊢ ∑ i ∈ Finset.range 5, (if source l i < N + n0 then term (source l i) i else 0) * rexp (-mu 0 l * θ) = …
      refine sum_eq fun m hm => ?_
      --> m : ℕ;  hm : m < 5
      --> ⊢ (if source l m < N + n0 then term (source l m) m else 0) * rexp (-mu 0 l * θ) = …
      rcases h2 l hl m hm with h | h
      --> h : N + n0 ≤ source l m
      · simp [h.not_gt]
      --> h : target (source l m) m = l ∧ Numerics.rho l = base (source l m) + ↑m
      · simp [mu, Numerics.length, hl, h.2]
    --> ⊢ (∑ l ∈ Finset.range L, ∑ m ∈ Finset.range 5, ∑ j ∈ Finset.range (N + n0), if source l m = j then … else 0) = ∑ j ∈ Finset.range (N + n0), ∑ m ∈ Finset.range 5, term j m * rexp (-(base j + ↑m) * θ)
    rw [Finset.sum_comm, Finset.sum_comm (s := Finset.range (N + n0))]
    --> ⊢ (∑ y ∈ Finset.range 5, ∑ x ∈ Finset.range L, ∑ j ∈ Finset.range (N + n0), if source x y = j then term j y * rexp (-(base j + ↑y) * θ) else 0) = ∑ y ∈ Finset.range 5, ∑ x ∈ Finset.range (N + n0), term x y * rexp (-(base x + ↑y) * θ)
    refine sum_eq fun m hm => ?_
    --> m : ℕ;  hm : m < 5
    --> ⊢ (∑ x ∈ Finset.range L, ∑ j ∈ Finset.range (N + n0), if source x m = j then term j m * rexp (-(base j + ↑m) * θ) else 0) = ∑ x ∈ Finset.range (N + n0), term x m * rexp (-(base x + ↑m) * θ)
    rw [Finset.sum_comm]
    --> ⊢ (∑ y ∈ Finset.range (N + n0), ∑ x ∈ Finset.range L, if source x m = y then term y m * rexp (-(base y + ↑m) * θ) else 0) = …
    refine sum_eq fun j hj => ?_
    --> j : ℕ;  hj : j < N + n0
    --> ⊢ (∑ x ∈ Finset.range L, if source x m = j then term j m * rexp (-(base j + ↑m) * θ) else 0) = term j m * rexp (-(base j + ↑m) * θ)
    rcases h1 j hj m hm with h | h
    --> h : target j m < L ∧ source (target j m) m = j
    · rw [Finset.sum_eq_single_of_mem _ (Finset.mem_range.2 h.1), if_pos h.2]
      --> ⊢ ∀ b ∈ Finset.range L, b ≠ target j m → (if source b m = j then … else 0) = 0
      refine fun l hl ne => if_neg ?_
      --> l : ℕ;  hl : l ∈ Finset.range L;  ne : l ≠ target j m  ⊢ ¬source l m = j
      rintro rfl
      --> hj : source l m < N + n0
      --> h : target (source l m) m < L ∧ source (target (source l m) m) m = source l m
      --> ne : l ≠ target (source l m) m  ⊢ False
      exact ne ((h2 l (Finset.mem_range.1 hl) m hm).resolve_left hj.not_ge).1.symm
    --> h : term j m = 0
    · simp [h]
  --> ⊢ ∑ j ∈ Finset.range (N + n0), ∑ m ∈ Finset.range 5, term j m * rexp (-(base j + ↑m) * θ) = …
  rw [Finset.sum_range_add]
  --> ⊢ ∑ x ∈ Finset.range N, ∑ m ∈ Finset.range 5, term x m * rexp (-(base x + ↑m) * θ) + ∑ x ∈ Finset.range n0, ∑ m ∈ Finset.range 5, term (N + x) m * rexp (-(base (N + x) + ↑m) * θ) = …
  congr 1
  --> ⊢ ∑ x ∈ Finset.range N, ∑ m ∈ Finset.range 5, term x m * rexp (-(base x + ↑m) * θ) = ∑ j ∈ Finset.range N, ∑ m ∈ Finset.range 5, a j * pc level (nu j) m * rexp (-(nu j - 1 + ↑m) * θ)
  · exact sum_eq fun j hj => by simp only [term, base, if_pos hj, fromPsi_eq]
  --> ⊢ ∑ x ∈ Finset.range n0, ∑ m ∈ Finset.range 5, term (N + x) m * rexp (-(base (N + x) + ↑m) * θ) = ∑ n ∈ Finset.range n0, ∑ m ∈ Finset.range 5, ic Numerics.H n m * rexp (-(2 * ↑n + ↑m) * θ)
  · exact sum_eq fun n _ => by
      --> n : ℕ;  x✝ : n < n0  ⊢ ∑ m ∈ Finset.range 5, term (N + n) m * rexp (-(base (N + n) + ↑m) * θ) = …
      simp only [term, base, if_neg (Nat.le_add_right N n).not_gt, fromKernel_eq, Nat.add_sub_cancel_left]

lemma norm_ge {w : ℕ} (hκ : 0 < kappa) (h : alive w 0 = Numerics.length w ∧ alive w stages = 0 ∧
    (∀ j, j < Numerics.length w → kappa ≤ mu w j) ∧ ∀ c, c < stages → alive w (c + 1) ≤ alive w c ∧
      alive w c ≤ reach w (phase w c) ∧ alive w c ≤ Numerics.length w ∧ ∀ i, i < count w (phase w c) →
        0 < node w (phase w c) i ∧ ∀ k, k < i → node w (phase w c) i ≠ node w (phase w c) k) :
    √(gram (Numerics.length w) (mu w) (Numerics.coefficient w)) ≤ Numerics.norm w := by
  obtain ⟨a0, a1, low, h⟩ := h
  --> a0 : alive w 0 = Numerics.length w;  a1 : alive w stages = 0
  --> low : ∀ j < Numerics.length w, kappa ≤ mu w j
  --> h : ∀ c < stages, alive w (c + 1) ≤ alive w c ∧ alive w c ≤ reach w (phase w c) ∧ alive w c ≤ Numerics.length w ∧ ∀ i < count w (phase w c), 0 < node w (phase w c) i ∧ ∀ k < i, node w (phase w c) i ≠ node w (phase w c) k
  have stage : ∀ c, c < stages → gram (alive w c) (mu w) (state w c) ≤
      ∑ e ∈ Finset.range repeats, Numerics.gain w c e + 9 * Numerics.dropped w c +
        9 / 8 * gram (alive w (c + 1)) (mu w) (state w (c + 1)) := fun c hc => by
    --> c : ℕ;  hc : c < stages
    --> ⊢ gram (alive w c) (mu w) (state w c) ≤ ∑ e ∈ Finset.range repeats, Numerics.gain w c e + 9 * Numerics.dropped w c + 9 / 8 * gram (alive w (c + 1)) (mu w) (state w (c + 1))
    obtain ⟨b1, b2, b3, hσ⟩ := h c hc
    --> b1 : alive w (c + 1) ≤ alive w c;  b2 : alive w c ≤ reach w (phase w c)
    --> b3 : alive w c ≤ Numerics.length w
    --> hσ : ∀ i < count w (phase w c), 0 < node w (phase w c) i ∧ ∀ k < i, node w (phase w c) i ≠ node w (phase w c) k
    have lw : ∀ j, j < alive w c → kappa ≤ mu w j := fun j hj => low j (by omega)
    have hμ := fun j hj => hκ.trans_le (lw j hj)
    --> hμ : ∀ j < alive w c, 0 < mu w j
    have rep : ∀ R, gram (alive w c) (mu w) (state w c) = ∑ e ∈ Finset.range R, Numerics.gain w c e +
        gram (alive w c) (mu w) fun j => state w c j * Numerics.power w (phase w c) R j := fun R => by
      --> R : ℕ
      --> ⊢ gram (alive w c) (mu w) (state w c) = ∑ e ∈ Finset.range R, Numerics.gain w c e + gram (alive w c) (mu w) fun j => state w c j * Numerics.power w (phase w c) R j
      induction R with
      --> ⊢ gram (alive w c) (mu w) (state w c) = ∑ e ∈ Finset.range 0, Numerics.gain w c e + gram (alive w c) (mu w) fun j => state w c j * Numerics.power w (phase w c) 0 j
      | zero => simp [Numerics.power]
      | succ R ih =>
        --> ih : gram (alive w c) (mu w) (state w c) = ∑ e ∈ Finset.range R, Numerics.gain w c e + gram (alive w c) (mu w) fun j => state w c j * Numerics.power w (phase w c) R j
        --> ⊢ gram (alive w c) (mu w) (state w c) = ∑ e ∈ Finset.range (R + 1), Numerics.gain w c e + gram (alive w c) (mu w) fun j => state w c j * Numerics.power w (phase w c) (R + 1) j
        rw [ih, Finset.sum_range_succ, add_assoc, gram_block hμ hσ (C := Numerics.mix w (phase w c))
          (by rw [Numerics.mix]; simp) (fun k m hm => by rw [Numerics.mix, if_neg (by omega), if_pos hm]; /-> k m : ℕ;  hm : m < k + 1  ⊢ Numerics.mix w (phase w c) (k + 1 - 1) m * (node w (phase w c) m + node w (phase w c) (k + 1 - 1)) / (node w (phase w c) m - node w (phase w c) (k + 1)) = Numerics.mix w (phase w c) k m * (node w (phase w c) m + node w (phase w c) k) / (node w (phase w c) m - node w (phase w c) (k + 1)) -/ rfl)
          (fun k => by rw [Numerics.mix]; /-> k : ℕ  ⊢ (long) -/ simp)]
        congr 2
        --> ⊢ ∑ k ∈ Finset.range (count w (phase w c)), 2 * node w (phase w c) k * (∑ m ∈ Finset.range (k + 1), Numerics.mix w (phase w c) k m * ∑ j ∈ Finset.range (alive w c), state w c j * Numerics.power w (phase w c) R j / (mu w j + node w (phase w c) m)) ^ 2 = Numerics.gain w c R
        · simp only [Numerics.gain, add_sub_cancel_right]
          --> ⊢ … = ∑ x ∈ Finset.range (count w (phase w c)), 2 * node w (phase w c) x * (∑ x_1 ∈ Finset.range (x + 1), Numerics.mix w (phase w c) x x_1 * ∑ x ∈ Finset.range (alive w c), if x < Numerics.long then state w c x * Numerics.power w (phase w c) R x * Numerics.inverse w (phase w c) x_1 x else state w c x * Numerics.power w (phase w c) R x / (mu w x + node w (phase w c) x_1)) ^ 2
          refine sum_eq fun k hk => ?_
          --> k : ℕ;  hk : k < count w (phase w c)
          --> ⊢ … = 2 * node w (phase w c) k * (∑ x ∈ Finset.range (k + 1), Numerics.mix w (phase w c) k x * ∑ x_1 ∈ Finset.range (alive w c), if x_1 < Numerics.long then state w c x_1 * Numerics.power w (phase w c) R x_1 * Numerics.inverse w (phase w c) x x_1 else state w c x_1 * Numerics.power w (phase w c) R x_1 / (mu w x_1 + node w (phase w c) x)) ^ 2
          congr 2
          --> ⊢ ∑ m ∈ Finset.range (k + 1), … = ∑ x ∈ Finset.range (k + 1), …
          refine sum_eq fun m hm => ?_
          --> m : ℕ;  hm : m < k + 1
          --> ⊢ … = Numerics.mix w (phase w c) k m * ∑ x ∈ Finset.range (alive w c), if x < Numerics.long then state w c x * Numerics.power w (phase w c) R x * Numerics.inverse w (phase w c) m x else state w c x * Numerics.power w (phase w c) R x / (mu w x + node w (phase w c) m)
          simp only [Numerics.inverse, if_pos (by omega : m < count w (phase w c)), mul_one_div, ite_self]
        --> ⊢ (gram (alive w c) (mu w) fun j => state w c j * Numerics.power w (phase w c) R j * ∏ i ∈ Finset.range (count w (phase w c)), (mu w j - node w (phase w c) i) / (mu w j + node w (phase w c) i)) = …
        · exact gram_congr fun j hj => by
            --> j : ℕ;  hj : j < alive w c
            --> ⊢ state w c j * Numerics.power w (phase w c) R j * ∏ i ∈ Finset.range (count w (phase w c)), (mu w j - node w (phase w c) i) / (mu w j + node w (phase w c) i) = state w c j * Numerics.power w (phase w c) (R + 1) j
            rw [Numerics.power, Numerics.power, pow_succ, mul_assoc, Numerics.blaschke, if_pos (by omega), Finset.prod_div_distrib]
    have nx : (gram (alive w c) (mu w) fun j => state w c j * Numerics.power w (phase w c) repeats j) =
        gram (alive w c) (mu w) (state w (c + 1)) := gram_congr fun j hj => by symm; rw [state]; /-> j : ℕ;  hj : j < alive w c  ⊢ (if c + 1 = 0 then if j < Numerics.length w then Numerics.coefficient w j else 0 else if j < alive w (c + 1 - 1) then state w (c + 1 - 1) j * Numerics.power w (phase w (c + 1 - 1)) repeats j + 1 - 1 else 0) = state w c j * Numerics.power w (phase w c) repeats j -/ simp [hj]
    have := gram_drop hμ b1 hκ lw (state w (c + 1))
    --> this : gram (alive w c) (mu w) (state w (c + 1)) ≤ 9 / 8 * gram (alive w (c + 1)) (mu w) (state w (c + 1)) + 9 * ((∑ j ∈ Finset.range (alive w c), if j < alive w (c + 1) then 0 else |state w (c + 1) j|) ^ 2 / kappa)
    rw [rep repeats, nx, Numerics.dropped]; /-> ⊢ … + gram (alive w c) (mu w) (state w (c + 1)) ≤ ∑ e ∈ Finset.range repeats, Numerics.gain w c e + 9 * ((∑ j ∈ Finset.range (alive w c), if j < alive w (c + 1) then 0 else |state w (c + 1) j|) ^ 2 / kappa) + … -/ linarith
  have all : ∀ k, k ≤ stages → gram (alive w 0) (mu w) (state w 0) ≤
      ∑ c ∈ Finset.range k, (9 / 8) ^ c * (∑ e ∈ Finset.range repeats, Numerics.gain w c e + 9 * Numerics.dropped w c) +
        (9 / 8) ^ k * gram (alive w k) (mu w) (state w k) := fun k => by
    --> k : ℕ
    --> ⊢ k ≤ stages → gram (alive w 0) (mu w) (state w 0) ≤ ∑ c ∈ Finset.range k, (9 / 8) ^ c * (∑ e ∈ Finset.range repeats, Numerics.gain w c e + 9 * Numerics.dropped w c) + (9 / 8) ^ k * gram (alive w k) (mu w) (state w k)
    induction k with
    --> ⊢ 0 ≤ stages → gram (alive w 0) (mu w) (state w 0) ≤ ∑ c ∈ Finset.range 0, … + (9 / 8) ^ 0 * gram (alive w 0) (mu w) (state w 0)
    | zero => simp
    | succ k ih =>
      --> ih : k ≤ stages → gram (alive w 0) (mu w) (state w 0) ≤ ∑ c ∈ Finset.range k, (9 / 8) ^ c * (∑ e ∈ Finset.range repeats, Numerics.gain w c e + 9 * Numerics.dropped w c) + (9 / 8) ^ k * gram (alive w k) (mu w) (state w k)
      --> ⊢ k + 1 ≤ stages → gram (alive w 0) (mu w) (state w 0) ≤ ∑ c ∈ Finset.range (k + 1), … + (9 / 8) ^ (k + 1) * gram (alive w (k + 1)) (mu w) (state w (k + 1))
      intro hk
      --> hk : k + 1 ≤ stages
      rw [Finset.sum_range_succ, pow_succ]
      --> ⊢ gram (alive w 0) (mu w) (state w 0) ≤ ∑ x ∈ Finset.range k, (9 / 8) ^ x * (∑ e ∈ Finset.range repeats, Numerics.gain w x e + 9 * Numerics.dropped w x) + (9 / 8) ^ k * (∑ e ∈ Finset.range repeats, Numerics.gain w k e + 9 * Numerics.dropped w k) + (9 / 8) ^ k * (9 / 8) * …
      linarith [ih (by omega), mul_le_mul_of_nonneg_left (stage k hk) (by positivity : (0 : ℝ) ≤ (9 / 8) ^ k)]
  refine sqrt_le_sqrt (le_of_eq_of_le ?_ ((all _ le_rfl).trans_eq (by simp [a1, gram])))
  --> ⊢ gram (Numerics.length w) (mu w) (Numerics.coefficient w) = gram (alive w 0) (mu w) (state w 0)
  rw [a0]
  --> ⊢ gram (Numerics.length w) (mu w) (Numerics.coefficient w) = gram (Numerics.length w) (mu w) (state w 0)
  exact gram_congr fun j hj => by rw [state]; /-> j : ℕ;  hj : j < Numerics.length w  ⊢ Numerics.coefficient w j = if 0 = 0 then if j < Numerics.length w then Numerics.coefficient w j else 0 else if j < alive w (0 - 1) then state w (0 - 1) j * Numerics.power w (phase w (0 - 1)) repeats j + 1 - 1 else 0 -/ simp [hj]

theorem from_facts (F : Facts) : Claim ((level - Numerics.delta - 1) * 137.036 ^ 2) ∧
    ¬Claim ((level + Numerics.delta - 1) * 137.036 ^ 2) := by
  obtain ⟨⟨hl, hε, hδ, hσ, hκ, hc, hg, hG, hn⟩, hν, poly, c1, c2, jobs, small, g0, mid, lo, hi, -⟩ := F
  --> hl : 0 < level;  hε : 0 < Numerics.eps;  hδ : 0 < Numerics.delta;  hσ : 0 < Numerics.slack
  --> hκ : 0 < kappa;  hc : 0 < Numerics.least;  hg : Numerics.g ≤ 0.3;  hG : 0 < Numerics.cells
  --> hn : 0 < n0;  hν : ∀ j < N, sin (π * nu j) ≠ 0 ∧ 1 < nu j
  --> poly : ∀ i < Numerics.cells, 2 * ((↑i + 1) / ↑Numerics.cells) * (Numerics.g * (2 + ((↑i + 1) / ↑Numerics.cells) ^ 2 * (π ^ 2 / 2))) ≤ Numerics.kinetic (↑i / ↑Numerics.cells) ∧ (2 * ((↑i + 1) / ↑Numerics.cells) * (Numerics.g * (π ^ 2 / 2 + 2 * ((↑i + 1) / ↑Numerics.cells)) + Numerics.slack) ≤ Numerics.kinetic (↑i / ↑Numerics.cells) ∨ Numerics.t1 ≤ ↑i / ↑Numerics.cells ∧ (↑i + 1) / ↑Numerics.cells ≤ Numerics.t2)
  --> c1 : ∀ j < N + n0, ∀ m < 5, target j m < L ∧ source (target j m) m = j ∨ term j m = 0
  --> c2 : ∀ l < L, ∀ m < 5, N + n0 ≤ source l m ∨ target (source l m) m = l ∧ Numerics.rho l = base (source l m) + ↑m
  --> jobs : ∀ w < 3, alive w 0 = Numerics.length w ∧ alive w stages = 0 ∧ (∀ j < Numerics.length w, kappa ≤ mu w j) ∧ ∀ c < stages, alive w (c + 1) ≤ alive w c ∧ alive w c ≤ reach w (phase w c) ∧ alive w c ≤ Numerics.length w ∧ ∀ i < count w (phase w c), 0 < node w (phase w c) i ∧ ∀ k < i, node w (phase w c) i ≠ node w (phase w c) k
  --> small : 2 * (Numerics.norm 0 + 13 * (|∑ j ∈ Finset.range N, a j| + Numerics.norm 1)) ≤ Numerics.eps
  --> g0 : 0 < Numerics.grid 0 ∧ Numerics.grid 0 < Numerics.grid Numerics.steps
  --> mid : ∀ k < Numerics.steps, 0 ≤ Numerics.grid k ∧ Numerics.least ≤ ∑ j ∈ Finset.range N, Numerics.a j * rexp (-(nu j - 1) * Numerics.grid k) - Numerics.norm 2 * (Numerics.grid (k + 1) - Numerics.grid k)
  --> lo : Numerics.eps + 6 * (Numerics.eps / Numerics.slack) ≤ Numerics.delta * Numerics.floor
  --> hi : Numerics.eps * (2 * (Numerics.norm 2 / kappa) * (1 / kappa)) < Numerics.delta * (Numerics.floor ^ 2 * ((rexp (Numerics.grid Numerics.steps) - rexp (-Numerics.grid Numerics.steps)) / 2 - (rexp (Numerics.grid 0) - rexp (-Numerics.grid 0)) / 2))
  simp only [g_eq, Numerics.kinetic] at hg poly
  --> hg : gg ≤ 0.3
  --> poly : ∀ i < Numerics.cells, 2 * ((↑i + 1) / ↑Numerics.cells) * (gg * …) ≤ 1 - level + 2 * (↑i / ↑Numerics.cells) ^ 2 + (1 + level) * (↑i / ↑Numerics.cells) ^ 4 ∧ (2 * ((↑i + 1) / ↑Numerics.cells) * (gg * … + Numerics.slack) ≤ 1 - level + 2 * (↑i / ↑Numerics.cells) ^ 2 + (1 + level) * (↑i / ↑Numerics.cells) ^ 4 ∨ …)
  have fr : ∀ j, j < N → Frac (nu j) := fun j hj k hk => (hν j hj).1 (by rw [hk, mul_comm, sin_int_mul_pi])
  have pos := fun w hw j hj => hκ.trans_le ((jobs w hw).2.2.1 j hj)
  --> pos : ∀ w < 3, ∀ j < Numerics.length w, 0 < mu w j
  have nb := fun w hw => norm_ge hκ (jobs w hw)
  --> nb : ∀ w < 3, √(gram (Numerics.length w) (mu w) (Numerics.coefficient w)) ≤ Numerics.norm w
  rw [← sinh_eq, ← sinh_eq] at hi
  --> hi : … < Numerics.delta * (Numerics.floor ^ 2 * (sinh (Numerics.grid Numerics.steps) - sinh (Numerics.grid 0)))
  refine both_bounds (fun j hj => (hν j hj).2) hε hδ hσ hκ hc hg (fun x hx => ?_) (fun x hx => on_grid hG hl hσ poly hx)
    (fun θ hθ => ?_) g0 mid lo hi
  --> x : ℝ;  hx : 0 < x  ⊢ |Wt level x * wave N a nu x - gg * KK (wave N a nu) x| ≤ Numerics.eps
  · obtain ⟨θ, hθ, rfl⟩ : ∃ θ, 0 < θ ∧ sinh θ = x := ⟨arsinh x, arsinh_pos_iff.2 hx, sinh_arsinh x⟩
    --> ⊢ |Wt level (sinh θ) * wave N a nu (sinh θ) - gg * KK (wave N a nu) (sinh θ)| ≤ Numerics.eps
    have head : |es L (mu 0) Numerics.r θ| ≤ Numerics.norm 0 :=
      (abs_le_sqrt (es_sq_le (pos 0 (by omega)) Numerics.r hθ.le)).trans (nb 0 (by omega))
    have e0 : 0 ≤ |∑ j ∈ Finset.range N, a j| + Numerics.norm 1 := add_nonneg (abs_nonneg _) (sqrt_nonneg _)
    have tail := tail_le (n0 := n0) hg e0 hθ.le (fun i k hk => by
      --> i k : ℕ;  hk : 2 * n0 + i ≤ k + 1
      --> ⊢ |Numerics.H k| ≤ (|∑ j ∈ Finset.range N, a j| + Numerics.norm 1) / (↑i + 1)
      have k1 : 2 * (n0 : ℝ) + i ≤ k + 1 := by exact_mod_cast hk
      have n1 : (1 : ℝ) ≤ n0 := by exact_mod_cast hn
      have i0 := i.cast_nonneg (α := ℝ)
      --> i0 : 0 ≤ ↑i
      have z1 : (k : ℝ) * (i + 1) ≤ k ^ 2 - (2 * n0 - 2) ^ 2 := by nlinarith
      have := (cauchy_le (pos 1 (by omega)) a (le_trans (by nlinarith) z1)).trans (add_le_add le_rfl (nb 1 (by omega)))
      --> this : (↑k ^ 2 - (2 * ↑n0 - 2) ^ 2) * |∑ j ∈ Finset.range (Numerics.length 1), a j / (mu 1 j + (↑k ^ 2 - (2 * ↑n0 - 2) ^ 2))| ≤ |∑ j ∈ Finset.range (Numerics.length 1), a j| + Numerics.norm 1
      have e : Numerics.H k = k * ∑ j ∈ Finset.range N, a j / (mu 1 j + (k ^ 2 - (2 * n0 - 2) ^ 2)) := by
        rw [H_eq fr, Finset.mul_sum]
        --> ⊢ ∑ j ∈ Finset.range N, a j * (↑k / (↑k ^ 2 - nu j ^ 2)) = ∑ i ∈ Finset.range N, ↑k * (a i / (mu 1 i + (↑k ^ 2 - (2 * ↑n0 - 2) ^ 2)))
        exact sum_eq fun j hj => by simp [mu, Numerics.length, hj, Numerics.x]; /-> j : ℕ;  hj : j < N  ⊢ a j * (↑k / (↑k ^ 2 - nu j ^ 2)) = ↑k * (a j / (↑k ^ 2 - nu j ^ 2)) -/ ring
      rw [le_div_iff₀ (by positivity), e, abs_mul, Nat.abs_cast, mul_right_comm]
      --> ⊢ ↑k * (↑i + 1) * |∑ j ∈ Finset.range N, a j / (mu 1 j + (↑k ^ 2 - (2 * ↑n0 - 2) ^ 2))| ≤ |∑ j ∈ Finset.range N, a j| + Numerics.norm 1
      exact (mul_le_mul_of_nonneg_right z1 (abs_nonneg _)).trans this)
      (residual_series level (fun j hj => ⟨fr j hj, (hν j hj).2⟩) hθ (H_eq fr))
    --> tail : |rexp (-θ) * (cosh θ + 1) * (Wt level (sinh θ) * wave N a nu (sinh θ) - gg * KK (wave N a nu) (sinh θ)) - ∑ j ∈ Finset.range N, ∑ m ∈ Finset.range 5, a j * pc level (nu j) m * rexp (-(nu j - 1 + ↑m) * θ) - ∑ n ∈ Finset.range n0, ∑ m ∈ Finset.range 5, ic Numerics.H n m * rexp (-(2 * ↑n + ↑m) * θ)| ≤ 13 * (|∑ j ∈ Finset.range N, a j| + Numerics.norm 1)
    rw [sub_sub, ← collect c1 c2] at tail
    --> tail : |… - es L (mu 0) Numerics.r θ| ≤ …
    generalize Wt level (sinh θ) * _ - _ = R at tail ⊢
    --> R : ℝ;  tail : |rexp (-θ) * (cosh θ + 1) * R - es L (mu 0) Numerics.r θ| ≤ …  ⊢ |R| ≤ Numerics.eps
    have half : 1 / 2 ≤ exp (-θ) * (cosh θ + 1) := by
      have e2 : exp θ * exp (-θ) = 1 := by simp [← exp_add]
      rw [cosh_eq]; /-> ⊢ 1 / 2 ≤ rexp (-θ) * ((rexp θ + rexp (-θ)) / 2 + 1) -/ nlinarith [exp_pos (-θ)]
    have := (abs_sub_abs_le_abs_sub _ _).trans tail
    --> this : |rexp (-θ) * (cosh θ + 1) * R| - |es L (mu 0) Numerics.r θ| ≤ 13 * (|∑ j ∈ Finset.range N, a j| + Numerics.norm 1)
    rw [abs_mul, abs_of_pos (by linarith)] at this
    --> this : rexp (-θ) * (cosh θ + 1) * |R| - |es L (mu 0) Numerics.r θ| ≤ …
    linarith [mul_le_mul_of_nonneg_right half (abs_nonneg R)]
  --> θ : ℝ;  hθ : 0 ≤ θ
  --> ⊢ |es N (fun j => nu j - 1) (fun j => a j * (nu j - 1)) θ| ≤ Numerics.norm 2 * rexp (-kappa * θ)
  · have b : |es N (mu 2) (fun j => a j * (nu j - 1)) θ| ≤ Numerics.norm 2 :=
      (abs_le_sqrt (es_sq_le (pos 2 (by omega)) (fun j => a j * (nu j - 1)) hθ)).trans (nb 2 (by omega))
    have e : es N (fun j => nu j - 1) (fun j => a j * (nu j - 1)) θ =
        es N (mu 2) (fun j => a j * (nu j - 1)) θ * exp (-kappa * θ) := by
      rw [es, es, Finset.sum_mul]
      --> ⊢ ∑ j ∈ Finset.range N, a j * (nu j - 1) * rexp (-(nu j - 1) * θ) = ∑ i ∈ Finset.range N, a i * (nu i - 1) * rexp (-mu 2 i * θ) * rexp (-kappa * θ)
      refine sum_eq fun j hj => ?_
      --> j : ℕ;  hj : j < N
      --> ⊢ a j * (nu j - 1) * rexp (-(nu j - 1) * θ) = a j * (nu j - 1) * rexp (-mu 2 j * θ) * rexp (-kappa * θ)
      rw [mul_assoc _ (exp _), ← exp_add, show mu 2 j = nu j - 1 - kappa by simp [mu, Numerics.length, hj]]
      --> ⊢ a j * (nu j - 1) * rexp (-(nu j - 1) * θ) = a j * (nu j - 1) * rexp (-(nu j - 1 - kappa) * θ + -kappa * θ)
      ring_nf
    rw [e, abs_mul, abs_exp]; /-> ⊢ |es N (mu 2) (fun j => a j * (nu j - 1)) θ| * rexp (-kappa * θ) ≤ Numerics.norm 2 * rexp (-kappa * θ) -/ gcongr

end BR
end

theorem main : Facts → Claim (-5186.2417696428239648068935093954283750275029840590019931845242102459784626083589610053136302096316863408820416900570667208808500046279833621203035140872248583550055754309252277981106123831098812999116646448697226208671387988433711552228493753773267432485708912132334978011005766522249622838991805892780907961682137740825202606318211763065774755263436749030870080026373029144301856820075075090652685421322994289165131622778791347973733417117465470415179337806194432669742381976300712465780407029767412159917125060657339006697932594966741953186556287954667255256089097081798805129674651230054629858759844343928460457511664391618144924111384694954326497734377851360965899575984735845370777384497399932144779402567190697215183176430389766624993618471518799248048858087120047584639161658768538134755017759554820528905683491114789539335244470243942213294705316569605456562559127479231876700022082841473057484283256555074773472945712130044373600408155519116226128426032105122221211367921403624261967977626325042585770285044296911926690358146926223836253496649982127149749063679869881967593159826375654356443277186845342937196583527704460852525084448035966126030586497194863706094958469758794957725662638506379718907179985045466590619479648628898183010338169619759018873838604489161324217232893040816723711198970295207122582523648871756870569178204365194789936292313373331351166776226839856299426315562615612170321425169736192595029231577198663198077656472199133639334865640029741712830034365079932536079702703309089644260386969227263178850801712603785449165103918082218252059796343603331018149466637965719052479273626905959904431996563103452352095202124823122973801942318264495561672322743996146352939653774892954843663875005854571436379374871155596791838699933048030203856312427978473141293310581440815493399007178733420189467442376477003328259063404267633438257038265727205319924976513557109338246217272841999473816033344407928276150913583261591504284920802401697966612141268394199562152763780769670796532110056802608612467576802544010835110697502082929239319894851005104182158987943530900765627306138196587527061948185905963882817122335239671545052870096215275791588519437149695462332757014851017844479383019346020265145017830100498626635242297234753466314406069723698618188846579299085181558554932174780328108454831984694444788170839588072759903505984980223093389937183738795008934753517776648238286044213679622098604073055978975930477416061695734811348463244452299344496041245084723445888457531327372048702974176807283089493071289147869612492247033117104992914730211217226758880054858997082496588945331021638100639121164270160792917423110803165371246106204834590130525011655817573752222939047326945989497125483718751267210732078402818149711423373938351501419988187619491881683464242282506681186792932203827351713982433961029101217143759267550770488382181704567020361059820402000859971169780938009008972786885900181586790191503509617664989195706574178818728697700307140289440391232992220980670625257405696454035199969196940870439182128122340402551129878315459143830740277380234650621819500136320445235911701153431231271028433310669683057382635274889187962072931674845644358194082902810549378880127232158965217989814207524648260781959253584867515575052758697485631986130260070226062106065728884392806933482900823409669148859622943251369187664554378545488620694784814980918618494300317786289181322804336047323989250724148641169243123573796026981872542306390030422791521067243474810384787955057391925979666670452166194091351489249718564536876537745694810396494969751919445161707939594959349949012909801684861188699666140065477901570987012053961625357601343492732246199078293383166207295091632214494808869819355413796382833193943954280975537756813147693727256722853510040979080611802058463484074166402875473374261224645939379876686775412709159917626171495063609527863473887840602134085579163414838865916907578734101604269729032728481919260350004911231811919582778221625515927162496213462821508901609752780885505103564998045926169270336952911580495271209246910285145122640671824314532807798632324435339164707607686919462020725308116931772673461065644948000323045690592167467970934779926281504754701412944075244616556977101829801200876081092373659896669950914669263075810416947848101545568898215939364565782205616498529289905444443769705454730881966542967064043299839781262872809996294603209197712837409328421233042113055442750337440595262089231987999391115690546315840174373987616009500285075010370808109297544591002417838160116045166705727790906472298054849411102126595013617915621264279217051363404949053738257048113674396267919723608890640848787272014513934278450627652481172820800) ∧ ¬Claim (-5186.2417696428239648068935093954283750275029840590019931845242102459784626083589610053136302096316863408820416900570667208808500046279833621203035140872248583550055754309252277981106123831098812999116646448697226208671387988433711552228493753773267432485708912132334978011005766522249622838991805892780907961682137740825202606318211763065774755263436749030870080026373029144301856820075075090652685421322994289165131622778791347973733417117465470415179337806194432669742381976300712465780407029767412159917125060657339006697932594966741953186556287954667255256089097081798805129674651230054629858759844343928460457511664391618144924111384694954326497734377851360965899575984735845370777384497399932144779402567190697215183176430389766624993618471518799248048858087120047584639161658768538134755017759554820528905683491114789539335244470243942213294705316569605456562559127479231876700022082841473057484283256555074773472945712130044373600408155519116226128426032105122221211367921403624261967977626325042585770285044296911926690358146926223836253496649982127149749063679869881967593159826375654356443277186845342937196583527704460852525084448035966126030586497194863706094958469758794957725662638506379718907179985045466590619479648628898183010338169619759018873838604489161324217232893040816723711198970295207122582523648871756870569178204365194789936292313373331351166776226839856299426315562615612170321425169736192595029231577198663198077656472199133639334865640029741712830034365079932536079702703309089644260386969227263178850801712603785449165103918082218252059796343603331018149466637965719052479273626905959904431996563103452352095202124823122973801942318264495561672322743996146352939653774892954843663875005854571436379374871155596791838699933048030203856312427978473141293310581440815493399007178733420189467442376477003328259063404267633438257038265727205319924976513557109338246217272841999473816033344407928276150913583261591504284920802401697966612141268394199562152763780769670796532110056802608612467576802544010835110697502082929239319894851005104182158987943530900765627306138196587527061948185905963882817122335239671545052870096215275791588519437149695462332757014851017844479383019346020265145017830100498626635242297234753466314406069723698618188846579299085181558554932174780328108454831984694444788170839588072759903505984980223093389937183738795008934753517776648238286044213679622098604073055978975930477416061695734811348463244452299344496041245084723445888457531327372048702974176807283089493071289147869612492247033117104992914730211217226758880054858997082496588945331021638100639121164270160792917423110803165371246106204834590130525011655817573752222939047326945989497125483718751267210732078402818149711423373938351501419988187619491881683464242282506681186792932203827351713982433961029101217143759267550770488382181704567020361059820402000859971169780938009008972786885900181586790191503509617664989195706574178818728697700307140289440391232992220980670625257405696454035199969196940870439182128122340402551129878315459143830740277380234650621819500136320445235911701153431231271028433310669683057382635274889187962072931674845644358194082902810549378880127232158965217989814207524648260781959253584867515575052758697485631986130260070226062106065728884392806933482900823409669148859622943251369187664554378545488620694784814980918618494300317786289181322804336047323989250724148641169243123573796026981872542306390030422791521067243474810384787955057391925979666670452166194091351489249718564536876537745694810396494969751919445161707939594959349949012909801684861188699666140065477901570987012053961625357601343492732246199078293383166207295091632214494808869819355413796382833193943954280975537756813147693727256722853510040979080611802058463484074166402875473374261224645939379876686775412709159917626171495063609527863473887840602134085579163414838865916907578734101604269729032728481919260350004911231811919582778221625515927162496213462821508901609752780885505103564998045926169270336952911580495271209246910285145122640671824314532807798632324435339164707607686919462020725308116931772673461065644948000323045690592167467970934779926281504754701412944075244616556977101829801200876081092373659896669950914669263075810416947848101545568898215939364565782205616498529289905444443769705454730881966542967064043299839781262872809996294603209197712837409328421233042113055442750337440595262089231987999391115690546315840174373987616009500285075010370808109297544591002417838160116045166705727790906472298054849411102126595013617915621264279217051363404949053738257048113674396267919723608890640848787272014513934278450627652481172820521) :=
  fun F =>
    have ⟨_, _, _, _, _, _, _, _, _, _, _, lo, hi, _⟩ := F
    ⟨BR.claim_mono lo (BR.from_facts F).1, fun H => (BR.from_facts F).2 (BR.claim_mono hi H)⟩
```
